# HeN⁺: ³Σ⁺: bounds proved in Lean

## Problem

I want rigorous lower and upper bounds on the lowest energy, in hartree, of HeN⁺ with its nuclei 2.874 bohr apart, among states with the symmetry ³Σ⁺ (total spin 1, orbital angular momentum 0 about the axis, even under reflection in a plane that contains the axis). The Hamiltonian is the nonrelativistic Coulomb one, with fixed point nuclei, and the energy includes their repulsion. The Lean file below gives their positions in bohr.

## Result

The exact value is between -63.342268 and -56.031575. The bounds differ by 12% of the size of the lower one.

## The claim in Lean 4

```lean
import Mathlib

open MeasureTheory

abbrev Space := EuclideanSpace ℝ (Fin 3)

/-- `N` quantum particles: their masses, their potential energy, and a condition on their wave function. -/
structure Particles (N : ℕ) where
  mass : Fin N → ℝ
  potential : (Fin N → Space) → ℝ
  Allowed : ((Fin N → Space) → ℝ) → Prop

def Particles.IsState {N : ℕ} (S : Particles N) (ψ : (Fin N → Space) → ℝ) : Prop :=
  ContDiff ℝ (⊤ : ℕ∞) ψ ∧ HasCompactSupport ψ ∧ S.Allowed ψ ∧ ∫ x, ψ x ^ 2 = 1

noncomputable def kinetic {N : ℕ} (mass : Fin N → ℝ) (ψ : (Fin N → Space) → ℝ)
    (x : Fin N → Space) : ℝ :=
  ∑ i, ∑ k, fderiv ℝ ψ x (Pi.single i (EuclideanSpace.single k 1)) ^ 2 / (2 * mass i)

noncomputable def Particles.energy {N : ℕ} (S : Particles N) (ψ : (Fin N → Space) → ℝ) : ℝ :=
  ∫ x, (kinetic S.mass ψ x + S.potential x * ψ x ^ 2)

noncomputable def Particles.groundEnergy {N : ℕ} (S : Particles N) : ℝ :=
  sInf (S.energy '' {ψ | S.IsState ψ})

/-- The Pauli principle for electrons, of which the first `up` have spin up and the rest spin down. -/
def Pauli {N : ℕ} (up : ℕ) (ψ : (Fin N → Space) → ℝ) : Prop :=
  ∀ i j : Fin N, i ≠ j → (i.val < up ↔ j.val < up) → ∀ x, ψ (x ∘ Equiv.swap i j) = -ψ x

/-- The Coulomb energy of electrons at `x`, among nuclei given as (charge, position). -/
noncomputable def coulomb {N : ℕ} (nuclei : List (ℝ × Space)) (x : Fin N → Space) : ℝ :=
  ∑ i, ((∑ j ∈ Finset.Iio i, 1 / ‖x i - x j‖) - (nuclei.map fun n => n.1 / ‖x i - n.2‖).sum)

/-- The Coulomb repulsion of the nuclei, with each pair counted once. -/
noncomputable def nuclearRepulsion : List (ℝ × Space) → ℝ
  | [] => 0
  | n :: rest => (rest.map fun m => n.1 * m.1 / ‖n.2 - m.2‖).sum + nuclearRepulsion rest

/-- `N` electrons, `up` of them with spin up, among fixed nuclei. -/
noncomputable def molecule (N up : ℕ) (nuclei : List (ℝ × Space)) : Particles N where
  mass _ := 1
  potential x := coulomb nuclei x + nuclearRepulsion nuclei
  Allowed := Pauli up

/-- The same particles, with a further condition on their wave function. -/
def Particles.restrict {N : ℕ} (S : Particles N) (P : ((Fin N → Space) → ℝ) → Prop) : Particles N :=
  { S with Allowed := fun ψ => S.Allowed ψ ∧ P ψ }

/-- The same particles, with `V` added to their potential energy. -/
def Particles.perturb {N : ℕ} (S : Particles N) (V : (Fin N → Space) → ℝ) : Particles N :=
  { S with potential := fun x => S.potential x + V x }

/-- The energy levels, by the min-max principle. They are counted from 0, with multiplicity. -/
noncomputable def Particles.level {N : ℕ} (S : Particles N) (k : ℕ) : ℝ :=
  sInf {E | ∃ ψ : Fin (k + 1) → (Fin N → Space) → ℝ, ∀ c : Fin (k + 1) → ℝ, ∑ a, c a ^ 2 = 1 →
    S.IsState (∑ a, c a • ψ a) ∧ S.energy (∑ a, c a • ψ a) ≤ E}

noncomputable def mean {N : ℕ} (f ψ : (Fin N → Space) → ℝ) : ℝ :=
  ∫ x, f x * ψ x ^ 2

/-- The value of `A` in the ground state, or its least value if there are several: the lower limit of
`A ψ` as the energy of `ψ` tends to the lowest. -/
noncomputable def Particles.groundValue {N : ℕ} (S : Particles N) (A : ((Fin N → Space) → ℝ) → ℝ) : ℝ :=
  sSup {a | ∃ ε > 0, ∀ ψ, S.IsState ψ → S.energy ψ ≤ S.groundEnergy + ε → a ≤ A ψ}

/-- Fock's condition that the spin can't be raised. With `Pauli up`, it makes the total spin exactly `up - N / 2`. -/
def PureSpin {N : ℕ} (up : ℕ) (ψ : (Fin N → Space) → ℝ) : Prop :=
  ∀ j : Fin N, up ≤ j.val → ∀ x, ψ x = ∑ i : Fin N with i.val < up, ψ (x ∘ Equiv.swap i j)

/-- Applying `g` to all the positions at once multiplies `ψ` by `s`. -/
def HasSign {N : ℕ} (g : Space → Space) (s : ℝ) (ψ : (Fin N → Space) → ℝ) : Prop :=
  ∀ x, ψ (g ∘ x) = s * ψ x

noncomputable def rotateAboutZ (θ : ℝ) (r : Space) : Space :=
  !₂[Real.cos θ * r 0 - Real.sin θ * r 1, Real.sin θ * r 0 + Real.cos θ * r 1, r 2]

/-- `ψ` combines only the total orbital angular momenta `m` and `-m` about the z axis. -/
def HasAxialMomentum {N : ℕ} (m : ℕ) (ψ : (Fin N → Space) → ℝ) : Prop :=
  ∀ θ x, ψ (rotateAboutZ θ ∘ x) + ψ (rotateAboutZ (-θ) ∘ x) = 2 * Real.cos (m * θ) * ψ x

noncomputable def nuclei : List (ℝ × Space) :=
  [(7, !₂[0, 0, -0.639]), (2, !₂[0, 0, 2.235])]

noncomputable def states : Particles 8 :=
  (molecule 8 5 nuclei).restrict fun ψ =>
    PureSpin 5 ψ ∧
    HasAxialMomentum 0 ψ ∧
    HasSign (fun r => !₂[r 0, -r 1, r 2]) 1 ψ

noncomputable def quantity : ℝ :=
  states.groundEnergy

def Claim (bound : ℝ) : Prop :=
  bound ≤ quantity
```

## Numerical facts

These assertions were checked in ball arithmetic. The proof assumes them, as the proposition `Facts` about exact real numbers, with their definitions in the namespace `Numerics`. A body of `...` stands for an array in the certificate.

```python
def ng()->Nat: ...
def ga(i:Nat)->Real: ...
def gz(i:Nat)->Real: ...
def C0(a:Nat,i:Nat)->Real: ...
def nq()->Nat: ...
def qq(i:Nat)->Real: ...
def qw(i:Nat)->Real: ...
def qz(i:Nat)->Real: ...
def ns()->Nat: ...
def sa(i:Nat)->Real: ...
def sb(i:Nat)->Real: ...
def nr()->Nat: ...
def rr(i:Nat)->Real: ...
def WW(i:Nat)->Real: ...
def ff(a:Nat,i:Nat)->Real: ...
def dd(a:Nat)->Real: ...
def cc()->Real: ...
def QQ(c:Nat,k:Nat,i:Nat)->Real: ...
def na()->Nat: ...
def ra(i:Nat)->Real: ...
def Wc(i:Nat)->Real: ...
def nb()->Nat: ...
def rb(i:Nat)->Real: ...
def YY(i:Nat)->Real: ...
def nf()->Nat: ...
def rf(i:Nat)->Real: ...
def sg(i:Nat,j:Nat)->Real: ...
def KK(a:Real,y:Real)->Real:
    return 2/sqrt(pi)/sqrt(a)*boys(0,y/a)
# Upper bound: one determinant
assert all(0<ga(i) for i in range(ng()))
@table(ng(),ng())
def SS(i:Nat,j:Nat)->Real:
    return exp(-(gz(i)-gz(j))**2/(ga(i)+ga(j)))/sqrt(pi*(ga(i)+ga(j)))**3
def pa(i:Nat,j:Nat)->Real:
    return ga(i)*ga(j)/(ga(i)+ga(j))
def pz(i:Nat,j:Nat)->Real:
    return (ga(j)*gz(i)+ga(i)*gz(j))/(ga(i)+ga(j))
@table(5,ng())
def C1(a:Nat,p:Nat)->Real:
    return C0(a,p)-sum(sum(C0(a,i)*C1(b,j)*SS(i,j) for i in range(ng()) for j in range(ng()))/sum(C1(b,i)*C1(b,j)*SS(i,j) for i in range(ng()) for j in range(ng()))*C1(b,p) for b in range(a))
@table(5)
def NN(a:Nat)->Real:
    return sum(C1(a,i)*C1(a,j)*SS(i,j) for i in range(ng()) for j in range(ng()))
assert all(0<NN(a) for a in range(5))
@table(8,ng())
def C2(a:Nat,p:Nat)->Real:
    return C1(a%5,p)/sqrt(NN(a%5))
@table(ng(),ng(),ng(),ng())
def GG(i:Nat,j:Nat,k:Nat,l:Nat)->Real:
    return KK(pa(i,j)+pa(k,l),(pz(i,j)-pz(k,l))**2)
@table(8,8,ng(),ng())
def DD(a:Nat,b:Nat,i:Nat,j:Nat)->Real:
    return C2(a,i)*C2(b,j)*SS(i,j)
def ERI(a:Nat,b:Nat,c:Nat,d:Nat)->Real:
    return sum(DD(a,b,i,j)*DD(c,d,k,l)*GG(i,j,k,l) for i in range(ng()) for j in range(ng()) for k in range(ng()) for l in range(ng()))
def TT(a:Nat)->Real:
    return sum(DD(a,a,i,j)*(6/(ga(i)+ga(j))-4*(gz(i)-gz(j))**2/(ga(i)+ga(j))**2) for i in range(ng()) for j in range(ng()))
def VV(a:Nat,z:Real)->Real:
    return sum(DD(a,a,i,j)*KK(pa(i,j),(pz(i,j)-z)**2) for i in range(ng()) for j in range(ng()))
EU=sum(TT(a)/2-7*VV(a,-0.639)-2*VV(a,2.235) for a in range(8))+sum((0 if a==b else ERI(a,a,b,b)-(ERI(a,b,b,a) if a//5==b//5 else 0)) for a in range(8) for b in range(8))/2+14/2.874
assert show(EU)< -56.031575 #UP
# Lower bound
def cap(r:Real)->Real:
    return 1/max(r,0.000001)
assert rr(0)==0 and rr(nr())==10 and rf(0)==0 and rf(nf())==13 and WW(nr())==0.75 and cc()< -1.1
assert all(rr(k)<rr(k+1) for k in range(nr()))
assert all(ff(a,0)==0 and ff(a,1)==0 and ff(a,nr())==0 and 0<=dd(a) and sum((rr(k+1)-rr(k))*(ff(a,k)**2+ff(a,k)*ff(a,k+1)+ff(a,k+1)**2)/3 for k in range(nr()))<=1 for a in range(2))
def dQ(c:Nat,k:Nat,i:Nat)->Real:
    return (QQ(c,k+1,i)-QQ(c,k,i))/(rr(k+1)-rr(k))
# variables u,I,J,u'; entries of Q: uu,uI,uJ,II,IJ,JJ
def RM(c:Nat,k:Nat,s:Nat,t:Nat,e:Nat)->Real:
    return (WW(t)-7*cap(rr(k))+c*0.999982*cap(rr(k+1))**2-dQ(c,k,0)-2*QQ(c,s,1)*ff(0,t)-2*QQ(c,s,2)*ff(1,t) if e==0 else
      -dQ(c,k,1)-QQ(c,s,3)*ff(0,t)-QQ(c,s,4)*ff(1,t) if e==1 else
      -dQ(c,k,2)-QQ(c,s,4)*ff(0,t)-QQ(c,s,5)*ff(1,t) if e==2 else
      -QQ(c,s,0) if e==3 else -dQ(c,k,3) if e==5 else -dQ(c,k,4) if e==6 else -QQ(c,s,1) if e==7 else -dQ(c,k,5) if e==10 else -QQ(c,s,2) if e==11 else 0.499991)
assert all(psd(4,lambda i,j:RM(c,k,k+s,k+t,4*i+j if i<j else 4*j+i)) for k in range(nr()) for c in range(2) for s in range(2) for t in range(2))
assert all(QQ(c,nr(),0)==0 and QQ(c,nr(),1)==0 and QQ(c,nr(),2)==0 and QQ(c,nr(),4)==0 and QQ(c,nr(),3)==(real(c)-1)*dd(0) and QQ(c,nr(),5)==(real(c)-1)*dd(1) for c in range(2))
assert all(0<=sa(i) and 0<=sb(i) and 1<=sa(i)*49 for i in range(ns()))
def SP(m:Nat,n:Nat,y:Real)->Real:
    return sum(sb(i)*sa(i)**m*prod(max(1-sa(i)*y,0) for j in range(n)) for i in range(ns()))
assert all(k//64<na() and ra(k//64)<=rr(k) and rr(k+1)<=ra(k//64+1) and WW(k)<=Wc(k//64) and WW(k+1)<=Wc(k//64) for k in range(nr()))
assert all(0<=ra(i) for i in range(na()))
assert all(k//16<nb() and 0<=rb(k//16) and rb(k//16)<=rf(k) and rf(k+1)<=rb(k//16+1) and 2*cap(rf(k))+0.499991*(-18*SP(1,2,rf(k+1)**2)+rf(k+1)**2*(24*SP(2,1,rf(k)**2)+36*SP(1,2,rf(k)**2)**2))<=YY(k//16) for k in range(nf()))
assert all(0<qw(k) for k in range(nq()))
assert sum(abs(qq(k)) for k in range(nq()))<=999
@table(nb()+1)
def JJ(j:Nat)->Real:
    return exp(-SP(0,3,rb(j)**2))**2
@table(nq())
def be(k:Nat)->Real:
    return (qz(k)+0.639)/2.874
@table(nq())
def gam(k:Nat)->Real:
    return be(k)*(1-be(k))*2.874**2
cpi=2/sqrt(pi)
def FB0(x:Real)->Real:
    return erf(sqrt(x))/(cpi*sqrt(x)) if 0.0001<x else boys(0,x)
def FB1(x:Real,f:Real)->Real:
    return (f-exp(-x))/(2*x) if 0.0001<x else boys(1,x)
# a positive value certifies the Taylor model on one cell
def cell(s:Real,p:Real,y:Real,dp:Real,dy:Real,v:Real)->Real:
    @table(nq())
    def x(k:Nat)->Real:
        return ((1-be(k))*p+be(k)*y-gam(k))/(s+qw(k))
    @table(nq())
    def d(k:Nat)->Real:
        return (abs(1-be(k))*dp+abs(be(k))*dy)/(s+qw(k))
    @table(nq())
    def w(k:Nat)->Real:
        return qq(k)*(cpi/sqrt(s+qw(k)))
    @table(nq())
    def f(k:Nat)->Real:
        return FB0(x(k))
    @table(nq())
    def b(k:Nat)->Real:
        return w(k)*FB1(x(k),f(k))
    return min(1-sum(d(k)**4 for k in range(nq())),sum(w(k)*f(k)-abs(b(k))*d(k)**2 for k in range(nq()))-abs(sum(b(k)*(1-be(k))/(s+qw(k)) for k in range(nq())))*dp-abs(sum(b(k)*be(k)/(s+qw(k)) for k in range(nq())))*dy-KK(s+s,0)/2-v)
assert all(ra(i+1)+rb(j+1)<2.874 or ra(i+1)+2.874<rb(j) or rb(j+1)+2.874<ra(i) or (0<sg(i,j) and 0<cell(sg(i,j),(ra(i+1)**2+ra(i)**2)/2,(rb(j+1)**2+rb(j)**2)/2,(ra(i+1)**2-ra(i)**2)/2,(rb(j+1)**2-rb(j)**2)/2,cc()+YY(j)+7*cap(ra(i))+max((Wc(i)-7*cap(ra(i)))*JJ(j),(Wc(i)-7*cap(ra(i)))*JJ(j+1)))) for i in range(na()) for j in range(nb()))
EH=sum(qq(i)*qq(j)*KK(qw(i)+qw(j),(qz(i)-qz(j))**2) for i in range(nq()) for j in range(nq()))/2
EL=8*cc()-2*dd(0)-2*dd(1)-EH+14/2.874
assert show(EL)> -63.342268 #LO
```

The certificate's arrays, by value or by size: ga: 43; gz: 43; C0: 5 × 43; ng = 43; nq = 25; qq: 25; qw: 25; qz: 25; ns = 148; sa: 148; sb: 148; nr = 159680; rr: 159681; WW: 159681; ff: 2 × 159681; dd = [15.473935816250744, 0.4190767712748789]; cc = -1.2931760646541364; QQ: 2 × 159681 × 6; na = 2495; ra: 2496; Wc: 2495; nb = 3476; rb: 3477; YY: 3476; nf = 55616; rf: 55617; sg: 2495 × 3476.

The calls to `show` printed:

```text
[-56.03157501277016000535349 +/- 1.02e-24]
[-63.34226712787705270702662 +/- 2.14e-24]
```

## Proof

Comments that start with `-->` or `/->` are Lean's own output: what is new in the first goal and its hypotheses before the next tactic, apart from very long entries. In them, … is a subterm that hasn't changed since that goal or hypothesis was last shown.

```lean
set_option maxHeartbeats 1000000
noncomputable section
open MeasureTheory Real Set Numerics
def gs (a:ℝ) (A x:Space) : ℝ := exp (-‖x-A‖^2/a)/√(π*a)^3
lemma nsq (x:Space) : ‖x‖^2 = x 0^2+x 1^2+x 2^2 := by
  simp [EuclideanSpace.norm_sq_eq,Fin.sum_univ_three]
lemma gs0 (a A x) : 0≤gs a A x := by unfold gs; positivity
lemma gsc (a A x) : gs a A x=gs a x A := by simp [gs,norm_sub_rev]
def HI {X} [MeasureSpace X] (f:X→ℝ) (v:ℝ) : Prop := Integrable f ∧ ∫ x,f x=v
section
variable {X:Type} [MeasureSpace X] {f g:X→ℝ} {a b:ℝ}
lemma HI.add (h:HI f a) (k:HI g b) : HI (fun x=>f x+g x) (a+b) := ⟨h.1.add k.1,by rw [integral_add h.1 k.1,h.2,k.2]⟩
lemma HI.sub (h:HI f a) (k:HI g b) : HI (fun x=>f x-g x) (a-b) := ⟨h.1.sub k.1,by rw [integral_sub h.1 k.1,h.2,k.2]⟩
lemma HI.mul (h:HI f a) (c:ℝ) : HI (fun x=>c*f x) (c*a) := ⟨h.1.const_mul c,by rw [integral_const_mul,h.2]⟩
lemma HI.cg (h:HI f a) (k:∀x,f x=g x) (e:a=b) : HI g b := by rwa [←funext k,←e]
lemma HI.sum {I} (s:Finset I) {f:I→X→ℝ} {a:I→ℝ} (h:∀i∈s,HI (f i) (a i)) : HI (fun x=>∑i∈s,f i x) (∑i∈s,a i) := …  -- left out, as it's much like another proof
lemma HI.le (h:HI f a) (k:HI g b) (l:∀x,f x≤g x) : a≤b := by rw [←h.2,←k.2]; exact integral_mono h.1 k.1 l
lemma HI.nn (h:HI f a) (l:∀x,0≤f x) : 0≤a := by rw [←h.2]; exact integral_nonneg l
lemma hI (h:Integrable f) : HI f (∫x,f x) := ⟨h,rfl⟩
lemma ton {Y} [MeasurableSpace Y] {μ:Measure Y} [SFinite μ] [SFinite (volume:Measure X)] {F:Y→X→ℝ} {G:Y→ℝ}
    (m:Measurable fun p:Y×X=>F p.1 p.2) (n:∀y x,0≤F y x) (h:∀ᵐ y∂μ,HI (F y) (G y)) (i:Integrable G μ) :
    Integrable (Function.uncurry F) (μ.prod volume) ∧ ∫y,(∫x,F y x)∂μ=∫y,G y∂μ := by
  refine ⟨(integrable_prod_iff m.aestronglyMeasurable).2 ⟨h.mono fun _ h=>h.1,i.congr (h.mono fun y h=>?_)⟩,integral_congr_ae (h.mono fun _ h=>h.2)⟩
  --> y : Y;  h : HI (F y) (G y)  ⊢ G y = (fun x => ∫ (y : X), ‖F (x, y).1 (x, y).2‖) y
  simp [abs_of_nonneg (n _ _),h.2]
lemma HI.pi [SigmaFinite (volume:Measure X)] {n} {f:Fin n→X→ℝ} {a:Fin n→ℝ} (h:∀i,HI (f i) (a i)) : HI (fun x:Fin n→X=>∏i,f i (x i)) (∏i,a i) := …  -- left out, as it's much like another proof
lemma HI.mp {Y:Type} [MeasureSpace Y] (h:HI f a) (e:Y≃ᵐX) (m:MeasurePreserving e) : HI (fun y=>f (e y)) a :=
  ⟨(m.integrable_comp_emb e.measurableEmbedding).2 h.1,(m.integral_comp' f).trans h.2⟩
end
macro "sc" : tactic => `(tactic| with_reducible refine Finset.sum_congr rfl fun _ _=>?_)
macro "scr" : tactic => `(tactic| ((repeat sc); ring))
def g1 (a A x:ℝ) := exp (-(x-A)^2/a)/√(π*a)
open ProbabilityTheory in
lemma g1i {a:ℝ} (h:0<a) (A:ℝ) : HI (g1 a A) 1 ∧ ∀B C,HI (fun x=>g1 a A x*((x-B)*(x-C))) (a/2+(A-B)*(A-C)) := by
  obtain ⟨v,hv⟩ : ∃v:NNReal,(v:ℝ)=a/2 := ⟨⟨a/2,by positivity⟩,rfl⟩
  have v0:v≠0 := by rintro rfl; simp at hv; /-> hv : 0 = a / 2  ⊢ False -/ linarith
  have e:gaussianPDFReal A v=g1 a A := by
    ext x; simp only [gaussianPDFReal,g1,hv]; rw [show 2*π*(a/2)=π*a by ring,show 2*(a/2)=a by ring]; /-> x : ℝ  ⊢ (√(π * a))⁻¹ * rexp (-(x - A) ^ 2 / a) = rexp (-(x - A) ^ 2 / a) / √(π * a) -/ ring
  have k (f:ℝ→ℝ) (i:Integrable f (gaussianReal A v)) : HI (fun x=>g1 a A x*f x) (∫x,f x∂gaussianReal A v) := by
    rw [←e]; refine ⟨?_,(integral_gaussianReal_eq_integral_smul v0).symm⟩
    --> ⊢ Integrable (fun x => gaussianPDFReal A v x * f x) ℙ
    rw [gaussianReal_of_var_ne_zero _ v0,integrable_withDensity_iff_integrable_smul' (measurable_gaussianPDF _ _) (by simp [gaussianPDF])] at i
    --> i : Integrable (fun x => (gaussianPDF A v x).toReal • f x) ℙ
    simpa using i
  have k0:HI (g1 a A) 1 := by simpa using k _ (integrable_const 1)
  have m:MemLp id 2 (gaussianReal A v) := memLp_id_gaussianReal 2
  have k1:=k _ (m.integrable (by simp))
  --> k1 : HI (fun x => g1 a A x * id x) (∫ (x : ℝ), id x ∂gaussianReal A v)
  have k2:=k _ m.integrable_sq
  --> k2 : HI (fun x => g1 a A x * id x ^ 2) (∫ (x : ℝ), id x ^ 2 ∂gaussianReal A v)
  have w:=variance_eq_sub m
  --> w : Var[id; gaussianReal A v] = ∫ (x : ℝ), (id ^ 2) x ∂gaussianReal A v - (∫ (x : ℝ), id x ∂gaussianReal A v) ^ 2
  simp [hv] at w k1 k2
  --> k2 : HI (fun x => g1 a A x * x ^ 2) (∫ (x : ℝ), x ^ 2 ∂gaussianReal A v)
  --> w : a / 2 = ∫ (x : ℝ), x ^ 2 ∂gaussianReal A v - A ^ 2;  k1 : HI (fun x => g1 a A x * x) A
  exact ⟨k0,fun B C=>((k2.sub (k1.mul (B+C))).add (k0.mul (B*C))).cg (fun x=>by ring) (by linarith)⟩
lemma sp3 {f:Fin 3→ℝ→ℝ} {a:Fin 3→ℝ} (h:∀i,HI (f i) (a i)) : HI (fun x:Space=>∏i,f i (x i)) (∏i,a i) :=
  (HI.pi h).mp (MeasurableEquiv.toLp 2 _).symm (PiLp.volume_preserving_ofLp _)
lemma gsp (a A x) : gs a A x=∏i,g1 a (A i) (x i) := by
  simp only [gs,g1,nsq,Fin.prod_univ_three,neg_add,add_div,exp_add,PiLp.sub_apply]; ring
lemma gsi {a} (h:0<a) (A) : HI (gs a A) 1 := (sp3 fun i=>(g1i h (A i)).1).cg (fun x=>(gsp ..).symm) (by simp)
lemma gsm {a} (h:0<a) (A:Space) (k B C) : HI (fun x=>gs a A x*((x k-B)*(x k-C))) (a/2+(A k-B)*(A k-C)) := by
  refine (sp3 (f:=fun i x=>g1 a (A i) x*if i=k then (x-B)*(x-C) else 1) (a:=fun i=>if i=k then a/2+(A i-B)*(A i-C) else 1) fun i=>?_).cg (fun x=>?_) (by simp)
  · split_ifs; exact (g1i h _).2 _ _; simpa using (g1i h _).1
  · rw [Finset.prod_mul_distrib,gsp]; simp
def ctr (a b:ℝ) (A B:Space) : Space := (b/(a+b))•A+(a/(a+b))•B
lemma gmul {a b} (h:0<a) (k:0<b) (A B x) : gs a A x*gs b B x=gs (a+b) B A*gs (a*b/(a+b)) (ctr a b A B) x := by
  simp only [gs,div_mul_div_comm,←exp_add,←mul_pow]
  --> ⊢ rexp (-‖x - A‖ ^ 2 / a + -‖x - B‖ ^ 2 / b) / (√(π * a) * √(π * b)) ^ 3 = rexp (-‖A - B‖ ^ 2 / (a + b) + -‖x - ctr a b A B‖ ^ 2 / (a * b / (a + b))) / (√(π * (a + b)) * √(π * (a * b / (a + b)))) ^ 3
  rw [←sqrt_mul (by positivity),←sqrt_mul (by positivity)]
  --> ⊢ … / √(π * a * (π * b)) ^ 3 = … / √(π * (a + b) * (π * (a * b / (a + b)))) ^ 3
  congr 2
  --> ⊢ -‖x - A‖ ^ 2 / a + -‖x - B‖ ^ 2 / b = -‖A - B‖ ^ 2 / (a + b) + -‖x - ctr a b A B‖ ^ 2 / (a * b / (a + b))
  · simp only [nsq]; simp [ctr]; field_simp; ring
  --> ⊢ √(π * a * (π * b)) = √(π * (a + b) * (π * (a * b / (a + b))))
  · congr 1; /-> ⊢ π * a * (π * b) = π * (a + b) * (π * (a * b / (a + b))) -/ field_simp
lemma gcv {a b} (h:0<a) (k:0<b) (A B) : HI (fun x=>gs a A x*gs b B x) (gs (a+b) B A) :=
  ((gsi (by positivity) _).mul _).cg (fun x=>(gmul h k A B x).symm) (by simp)
def Kg (a:ℝ) (A x:Space) := π*∫s in Ioi 0,gs (a+s) A x
lemma Kg0 (a A x) : 0≤Kg a A x := mul_nonneg pi_pos.le (integral_nonneg fun _=>gs0 ..)
lemma Kgc (a A x) : Kg a A x=Kg a x A := by simp only [Kg,gsc _ A]
lemma subs (a:ℝ) (A x:Space) (S:Set ℝ) (m:MeasurableSet S) (p:∀t∈S,0<t) (im:(fun t:ℝ=>(t^2)⁻¹-a) '' S=Ioi 0) :
    (IntegrableOn (fun t=>exp (-‖x-A‖^2*t^2)) S → IntegrableOn (fun s=>gs (a+s) A x) (Ioi 0)) ∧ Kg a A x=2/√π*∫t in S,exp (-‖x-A‖^2*t^2) := by
  have d:∀t∈S,HasDerivWithinAt (fun t:ℝ=>(t^2)⁻¹-a) (-(2/t^3)) S t := fun t h=>by
    --> t : ℝ;  h : t ∈ S  ⊢ HasDerivWithinAt (fun t => (t ^ 2)⁻¹ - a) (-(2 / t ^ 3)) S t
    have:=p t h
    --> this : 0 < t
    exact ((((hasDerivAt_pow 2 t).inv (by positivity)).sub_const a).congr_deriv (by norm_num; field_simp)).hasDerivWithinAt
  have i:InjOn (fun t:ℝ=>(t^2)⁻¹-a) S := fun s h t k e=>by
    --> s : ℝ;  h : s ∈ S;  t : ℝ;  k : t ∈ S;  e : (fun t => (t ^ 2)⁻¹ - a) s = (fun t => (t ^ 2)⁻¹ - a) t
    --> ⊢ s = t
    simpa [sq_eq_sq₀ (p s h).le (p t k).le] using e
  have e:EqOn (fun t:ℝ=>|-(2/t^3)| • gs (a+((t^2)⁻¹-a)) A x) (fun t=>2/√π/π*exp (-‖x-A‖^2*t^2)) S := fun t h=>by
    --> t : ℝ;  h : t ∈ S
    --> ⊢ (fun t => |(-(2 / t ^ 3))| • gs (a + ((t ^ 2)⁻¹ - a)) A x) t = (fun t => 2 / √π / π * rexp (-‖x - A‖ ^ 2 * t ^ 2)) t
    have:=p t h
    --> this : 0 < t
    simp only [abs_neg,add_sub_cancel,gs,smul_eq_mul,div_inv_eq_mul]
    --> ⊢ |2 / t ^ 3| * (rexp (-‖x - A‖ ^ 2 * t ^ 2) / √(π * (t ^ 2)⁻¹) ^ 3) = 2 / √π / π * rexp (-‖x - A‖ ^ 2 * t ^ 2)
    rw [abs_of_pos (by positivity),sqrt_mul pi_pos.le,sqrt_inv,sqrt_sq this.le]; field_simp; /-> ⊢ π = √π ^ 2 -/ rw [sq_sqrt pi_pos.le]
  constructor
  --> ⊢ IntegrableOn (fun t => rexp (-‖x - A‖ ^ 2 * t ^ 2)) S volume → IntegrableOn (fun s => gs (a + s) A x) (Ioi 0) volume
  · intro h; rw [←im,integrableOn_image_iff_integrableOn_abs_deriv_smul m d i]
    --> h : IntegrableOn (fun t => rexp (-‖x - A‖ ^ 2 * t ^ 2)) S volume
    --> ⊢ IntegrableOn (fun x_1 => |(-(2 / x_1 ^ 3))| • gs (a + ((x_1 ^ 2)⁻¹ - a)) A x) S volume
    exact IntegrableOn.congr_fun (h.const_mul _) e.symm m
  --> ⊢ Kg a A x = 2 / √π * ∫ (t : ℝ) in S, rexp (-‖x - A‖ ^ 2 * t ^ 2)
  · rw [Kg,←im,integral_image_eq_integral_abs_deriv_smul m d i,setIntegral_congr_fun m e,integral_const_mul]; /-> ⊢ π * (2 / √π / π * ∫ (a : ℝ) in S, rexp (-‖x - A‖ ^ 2 * a ^ 2) ∂volume) = … -/ field_simp
lemma Kpos {a} (h:0<a) (A x) : IntegrableOn (fun s=>gs (a+s) A x) (Ioi 0) ∧ Kg a A x=KK a (‖x-A‖^2) := by
  have q (t:ℝ) (k:0<t) : t<√a⁻¹ ↔ a<(t^2)⁻¹ := by rw [lt_sqrt k.le,lt_inv_comm₀ (by positivity) h]
  obtain ⟨i,e⟩:=subs a A x (Ioo 0 √a⁻¹) measurableSet_Ioo (fun _ h=>h.1) (by
    --> ⊢ (fun t => (t ^ 2)⁻¹ - a) '' Ioo 0 √a⁻¹ = Ioi 0
    ext s; constructor
    --> s : ℝ  ⊢ s ∈ (fun t => (t ^ 2)⁻¹ - a) '' Ioo 0 √a⁻¹ → s ∈ Ioi 0
    · rintro ⟨t,k,rfl⟩; /-> t : ℝ;  k : t ∈ Ioo 0 √a⁻¹  ⊢ (fun t => (t ^ 2)⁻¹ - a) t ∈ Ioi 0 -/ exact sub_pos.2 ((q t k.1).1 k.2)
    --> s : ℝ  ⊢ s ∈ Ioi 0 → s ∈ (fun t => (t ^ 2)⁻¹ - a) '' Ioo 0 √a⁻¹
    · intro (k:0<s)
      --> k : 0 < s
      have e:(√(a+s)⁻¹^2)⁻¹=a+s := by rw [sq_sqrt (by positivity),inv_inv]
      exact ⟨√(a+s)⁻¹,⟨by positivity,(q _ (by positivity)).2 (by linarith)⟩,by linarith⟩)
  --> i : IntegrableOn (fun t => rexp (-‖x - A‖ ^ 2 * t ^ 2)) (Ioo 0 √a⁻¹) volume → IntegrableOn (fun s => gs (a + s) A x) (Ioi 0) volume
  --> e : Kg a A x = 2 / √π * ∫ (t : ℝ) in Ioo 0 √a⁻¹, rexp (-‖x - A‖ ^ 2 * t ^ 2)
  refine ⟨i ((Continuous.integrableOn_Icc (by fun_prop)).mono_set Ioo_subset_Icc_self),?_⟩
  --> ⊢ Kg a A x = KK a (‖x - A‖ ^ 2)
  rw [e,←integral_Ioc_eq_integral_Ioo,←intervalIntegral.integral_of_le (by positivity)]
  --> ⊢ 2 / √π * ∫ (x_1 : ℝ) in 0..√a⁻¹, rexp (-‖x - A‖ ^ 2 * x_1 ^ 2) = KK a (‖x - A‖ ^ 2)
  have:=intervalIntegral.smul_integral_comp_mul_left (a:=0) (b:=1) (fun t=>exp (-‖x-A‖^2*t^2)) √a⁻¹
  --> this : √a⁻¹ • ∫ (x_1 : ℝ) in 0..1, rexp (-‖x - A‖ ^ 2 * (√a⁻¹ * x_1) ^ 2) = ∫ (x_1 : ℝ) in √a⁻¹ * 0..√a⁻¹ * 1, rexp (-‖x - A‖ ^ 2 * x_1 ^ 2)
  rw [mul_zero,mul_one] at this
  --> this : … = ∫ (x_1 : ℝ) in 0..√a⁻¹, rexp (-‖x - A‖ ^ 2 * x_1 ^ 2)
  rw [←this]; /-> ⊢ 2 / √π * √a⁻¹ • ∫ (x_1 : ℝ) in 0..1, rexp (-‖x - A‖ ^ 2 * (√a⁻¹ * x_1) ^ 2) = KK a (‖x - A‖ ^ 2) -/ simp [KK,boys,mul_pow,sq_sqrt h.le,div_eq_mul_inv,mul_assoc]
lemma Kz {A x:Space} (h:x≠A) : IntegrableOn (fun s=>gs (0+s) A x) (Ioi 0) ∧ Kg 0 A x=1/‖x-A‖ := by
  have:0<‖x-A‖ := norm_pos_iff.2 (sub_ne_zero.2 h)
  obtain ⟨i,e⟩:=subs 0 A x (Ioi 0) measurableSet_Ioi (fun _ h=>h) (by
    --> ⊢ (fun t => (t ^ 2)⁻¹ - 0) '' Ioi 0 = Ioi 0
    ext s; simp only [mem_image,mem_Ioi,sub_zero]; constructor
    --> s : ℝ  ⊢ (∃ x, 0 < x ∧ (x ^ 2)⁻¹ = s) → 0 < s
    · rintro ⟨t,k,rfl⟩; /-> t : ℝ;  k : 0 < t  ⊢ 0 < (t ^ 2)⁻¹ -/ positivity
    --> s : ℝ  ⊢ 0 < s → ∃ x, 0 < x ∧ (x ^ 2)⁻¹ = s
    · intro k; /-> k : 0 < s -/ exact ⟨√s⁻¹,by positivity,by rw [sq_sqrt (by positivity),inv_inv]⟩)
  --> i : IntegrableOn (fun t => rexp (-‖x - A‖ ^ 2 * t ^ 2)) (Ioi 0) volume → IntegrableOn (fun s => gs (0 + s) A x) (Ioi 0) volume
  --> e : Kg 0 A x = 2 / √π * ∫ (t : ℝ) in Ioi 0, rexp (-‖x - A‖ ^ 2 * t ^ 2)
  refine ⟨i (integrable_exp_neg_mul_sq (by positivity)).integrableOn,?_⟩
  --> ⊢ Kg 0 A x = 1 / ‖x - A‖
  rw [e,integral_gaussian_Ioi,sqrt_div pi_pos.le,sqrt_sq this.le]; /-> ⊢ 2 / √π * (√π / ‖x - A‖ / 2) = 1 / ‖x - A‖ -/ field_simp
lemma Kle {a} (p:0<a) {A x:Space} (h:x≠A) : Kg a A x≤1/‖x-A‖ := by
  rw [←(Kz h).2]; refine mul_le_mul_of_nonneg_left ?_ pi_pos.le
  --> ⊢ ∫ (s : ℝ) in Ioi 0, gs (a + s) A x ≤ ∫ (s : ℝ) in Ioi 0, gs (0 + s) A x
  have e:=(measurePreserving_add_left volume a).setIntegral_preimage_emb (measurableEmbedding_addLeft a) (fun s=>gs s A x) (Ioi a)
  --> e : ∫ (x_1 : ℝ) in (fun x => a + x) ⁻¹' Ioi a, gs (a + x_1) A x = ∫ (y : ℝ) in Ioi a, gs y A x
  have i:=(Kz h).1
  --> i : IntegrableOn (fun s => gs (0 + s) A x) (Ioi 0) volume
  simp at e i ⊢; rw [e]
  --> e : ∫ (x_1 : ℝ) in Ioi 0, gs (a + x_1) A x = ∫ (y : ℝ) in Ioi a, gs y A x
  --> i : IntegrableOn (fun s => gs s A x) (Ioi 0) volume
  --> ⊢ ∫ (y : ℝ) in Ioi a, gs y A x ≤ ∫ (s : ℝ) in Ioi 0, gs s A x
  exact setIntegral_mono_set i (.of_forall fun _=>gs0 ..) (Ioi_subset_Ioi p.le).eventuallyLE
lemma gK {a b} (h:0<a) (k:0≤b) (A B) : HI (fun x=>gs a A x*Kg b B x) (Kg (a+b) B A) := by
  obtain ⟨i,e⟩:=ton (μ:=volume.restrict (Ioi (0:ℝ))) (F:=fun s x=>gs a A x*gs (b+s) B x) (G:=fun s=>gs (a+b+s) B A) (by unfold gs; fun_prop) (fun _ _=>mul_nonneg (gs0 ..) (gs0 ..))
    ((ae_restrict_mem measurableSet_Ioi).mono fun s (p:0<s)=>by rw [add_assoc]; exact gcv h (by positivity) A B) (Kpos (by positivity) _ _).1
  --> i : Integrable (Function.uncurry fun s x => gs a A x * gs (b + s) B x) ((volume.restrict (Ioi 0)).prod volume)
  --> e : ∫ (y : ℝ) in Ioi 0, ∫ (x : Space), gs a A x * gs (b + y) B x = ∫ (y : ℝ) in Ioi 0, gs (a + b + y) B A
  rw [integral_integral_swap i] at e
  --> e : ∫ (y : Space), ∫ (x : ℝ) in Ioi 0, gs a A y * gs (b + x) B y = ∫ (y : ℝ) in Ioi 0, gs (a + b + y) B A
  refine (HI.mul ⟨i.integral_prod_right,e⟩ π).cg (fun x=>?_) rfl
  --> x : Space
  --> ⊢ π * ∫ (x_1 : ℝ) in Ioi 0, Function.uncurry (fun s x => gs a A x * gs (b + s) B x) (x_1, x) = gs a A x * Kg b B x
  simp only [Function.uncurry,integral_const_mul,Kg]; /-> ⊢ π * (gs a A x * ∫ (a : ℝ) in Ioi 0, gs (b + a) B x) = gs a A x * (π * ∫ (a : ℝ) in Ioi 0, gs (b + a) B x) -/ ring
lemma gC {a} (h:0<a) (A B) : HI (fun x=>gs a A x*(1/‖x-B‖)) (Kg a B A) := by
  have k:=gK h le_rfl A B
  --> k : HI (fun x => gs a A x * Kg 0 B x) (Kg (a + 0) B A)
  have e:(fun x=>gs a A x*Kg 0 B x)=ᵐ[volume] fun x=>gs a A x*(1/‖x-B‖) := (Measure.ae_ne volume B).mono fun x h=>by simp only [(Kz h).2]
  exact ⟨k.1.congr e,by rw [←integral_congr_ae e,k.2,add_zero]⟩
lemma gE {a b} (h:0<a) (k:0<b) (A B) : HI (fun p:Space×Space=>gs a A p.1*(gs b B p.2*(1/‖p.2-p.1‖))) (Kg (a+b) B A) := by
  obtain ⟨i,e⟩:=ton (F:=fun x y=>gs a A x*(gs b B y*(1/‖y-x‖))) (by unfold gs; fun_prop) (fun _ _=>by unfold gs; /-> ⊢ 0 ≤ rexp (-‖x✝¹ - A‖ ^ 2 / a) / √(π * a) ^ 3 * (rexp (-‖x✝ - B‖ ^ 2 / b) / √(π * b) ^ 3 * (1 / ‖x✝ - x✝¹‖)) -/ positivity)
    (.of_forall fun x=>by rw [Kgc]; exact (gC k B x).mul _) (gK h k.le A B).1
  --> i : Integrable (Function.uncurry fun x y => gs a A x * (gs b B y * (1 / ‖y - x‖))) (volume.prod volume)
  --> e : ∫ (y : Space) (x : Space), gs a A y * (gs b B x * (1 / ‖x - y‖)) = ∫ (y : Space), gs a A y * Kg b B y
  exact ⟨i,(integral_prod _ i).trans (e.trans (gK h k.le A B).2)⟩
lemma Kpd {I} [Fintype I] (q a:I→ℝ) (A:I→Space) (h:∀i,0<a i) : 0≤∑i,∑j,q i*q j*Kg (a i+a j) (A j) (A i) := by
  have:0≤∫s in Ioi 0,∑p:I×I,q p.1*q p.2*(π*gs (a p.1+a p.2+s) (A p.2) (A p.1)) := by
    refine setIntegral_nonneg measurableSet_Ioi fun s (k:0<s)=>?_
    --> s : ℝ;  k : 0 < s  ⊢ 0 ≤ ∑ p, q p.1 * q p.2 * (π * gs (a p.1 + a p.2 + s) (A p.2) (A p.1))
    have p (i) : 0<a i+s/2 := by linarith [h i]
    refine ((HI.sum Finset.univ fun (x:I×I) _=>((gcv (p x.1) (p x.2) (A x.1) (A x.2)).mul π).mul (q x.1*q x.2)).cg (g:=fun x=>π*(∑i,q i*gs (a i+s/2) (A i) x)^2) (fun x=>?_) ?_).nn fun _=>by positivity
    --> x : Space
    --> ⊢ ∑ i, q i.1 * q i.2 * (π * (gs (a i.1 + s / 2) (A i.1) x * gs (a i.2 + s / 2) (A i.2) x)) = π * (∑ i, q i * gs (a i + s / 2) (A i) x) ^ 2
    · rw [sq,Finset.sum_mul_sum]; simp only [Fintype.sum_prod_type,Finset.mul_sum]; /-> ⊢ ∑ x_1, ∑ x_2, q x_1 * q x_2 * (π * (gs (a x_1 + s / 2) (A x_1) x * gs (a x_2 + s / 2) (A x_2) x)) = ∑ x_1, ∑ i, π * (q x_1 * gs (a x_1 + s / 2) (A x_1) x * (q i * gs (a i + s / 2) (A i) x)) -/ scr
    --> ⊢ ∑ i, q i.1 * q i.2 * (π * gs (a i.1 + s / 2 + (a i.2 + s / 2)) (A i.2) (A i.1)) = …
    · sc; congr 3; /-> x✝¹ : I × I;  x✝ : x✝¹ ∈ Finset.univ  ⊢ a x✝¹.1 + s / 2 + (a x✝¹.2 + s / 2) = a x✝¹.1 + a x✝¹.2 + s -/ ring
  rw [integral_finset_sum _ fun p _=>((Kpos (add_pos (h _) (h _)) _ _).1.const_mul _).const_mul _] at this
  --> this : 0 ≤ ∑ i, ∫ (a_1 : ℝ) in Ioi 0, q i.1 * q i.2 * (π * gs (a i.1 + a i.2 + a_1) (A i.2) (A i.1))
  simpa only [integral_const_mul,Fintype.sum_prod_type,Kg] using this
def ax (z:ℝ) : Space := !₂[0,0,z]
lemma axd (a b) : ‖ax a-ax b‖^2=(a-b)^2 := by rw [nsq]; simp [ax]
lemma axR : ‖ax (-0.639)-ax 2.235‖=2.874 := by
  rw [←sq_eq_sq₀ (norm_nonneg _) (by norm_num),axd]; /-> ⊢ (-0.639 - 2.235) ^ 2 = 2.874 ^ 2 -/ norm_num
abbrev Cf := Fin 8→Space
lemma pot (x:Cf) : states.potential x=(∑i,∑j,1/‖x i-x j‖)/2-∑i,(7*(1/‖x i-ax (-0.639)‖)+2*(1/‖x i-ax 2.235‖))+14/2.874 := by
  have e (f:Fin 8→Fin 8→ℝ) (s:∀i j,f i j=f j i) (z:∀i,f i i=0) : ∑i,∑j,f i j=2*∑i,∑j∈Finset.Iio i,f i j := by
    simp only [←Finset.filter_gt_eq_Iio,Finset.sum_filter,two_mul]
    --> ⊢ ∑ i, ∑ j, f i j = (∑ x, ∑ a, if a < x then f x a else 0) + ∑ x, ∑ a, if a < x then f x a else 0
    conv_rhs => arg 2; rw [Finset.sum_comm]
    --> ⊢ ∑ i, ∑ j, f i j = (∑ x, ∑ a, if a < x then f x a else 0) + ∑ y, ∑ x, if y < x then f x y else 0
    simp only [←Finset.sum_add_distrib]
    --> ⊢ ∑ i, ∑ j, f i j = ∑ x, ∑ x_1, ((if x_1 < x then f x x_1 else 0) + if x < x_1 then f x_1 x else 0)
    refine Finset.sum_congr rfl fun i _=>Finset.sum_congr rfl fun j _=>?_
    --> i : Fin 8;  x✝¹ : i ∈ Finset.univ;  j : Fin 8;  x✝ : j ∈ Finset.univ
    --> ⊢ f i j = (if j < i then f i j else 0) + if i < j then f j i else 0
    rcases lt_trichotomy i j with h|h|h
    --> h : i < j
    · simp [h,h.not_gt,s i j]
    --> h : i = j
    · simp [h,z]
    --> h : j < i
    · simp [h,h.not_gt]
  rw [e _ (fun i j=>by rw [norm_sub_rev]) (by simp)]
  --> ⊢ states.potential x = (2 * ∑ i, ∑ j < i, 1 / ‖x i - x j‖) / 2 - … + 14 / 2.874
  change coulomb [(7,ax (-0.639)),(2,ax 2.235)] x+nuclearRepulsion [(7,ax (-0.639)),(2,ax 2.235)]=_
  --> ⊢ coulomb [(7, ax (-0.639)), (2, ax 2.235)] x + nuclearRepulsion [(7, ax (-0.639)), (2, ax 2.235)] = …
  simp only [coulomb,nuclearRepulsion,List.map,List.sum_cons,List.sum_nil,axR,add_zero,Finset.sum_sub_distrib,mul_one_div]; /-> ⊢ ∑ x_1, ∑ j < x_1, 1 / ‖x x_1 - x j‖ - ∑ x_1, (7 / ‖x x_1 - ax (-0.639)‖ + 2 / ‖x x_1 - ax 2.235‖) + 7 * 2 / 2.874 = (2 * ∑ x_1, ∑ j < x_1, 1 / ‖x x_1 - x j‖) / 2 - ∑ x_1, (7 / ‖x x_1 - ax (-0.639)‖ + 2 / ‖x x_1 - ax 2.235‖) + 14 / 2.874 -/ ring
def uu (s:ℝ) (x:Space) := ∑k∈Finset.range nq,qq k*KK (s+qw k) (‖x-ax (qz k)‖^2)-KK (s+s) 0/2
lemma ons (h:∀k<nq,0<qw k) (x:Cf) (inj:∀i j,i≠j→x i≠x j) (s:Fin 8→ℝ) (p:∀i,0<s i) : ∑i,uu (s i) (x i)-EH≤(∑i,∑j,1/‖x i-x j‖)/2 := by
  have w (k:Fin nq):=h k k.2
  --> w : ∀ (k : Fin nq), 0 < qw ↑k
  have a:=Kpd (I:=Fin 8⊕Fin nq) (Sum.elim (fun _=>1) fun k=> -qq k) (Sum.elim s fun k=>qw k) (Sum.elim x fun k=>ax (qz k)) (by rintro (i|i); exact p i; /-> i : Fin nq  ⊢ 0 < Sum.elim s (fun k => qw ↑k) (Sum.inr i) -/ exact w i)
  --> a : 0 ≤ ∑ i, ∑ j, Sum.elim (fun x => 1) (fun k => -qq ↑k) i * Sum.elim (fun x => 1) (fun k => -qq ↑k) j * Kg (Sum.elim s (fun k => qw ↑k) i + Sum.elim s (fun k => qw ↑k) j) (Sum.elim x (fun k => ax (qz ↑k)) j) (Sum.elim x (fun k => ax (qz ↑k)) i)
  simp only [Fintype.sum_sum_type,Sum.elim_inl,Sum.elim_inr,Finset.sum_add_distrib,one_mul,mul_one,neg_mul,mul_neg,neg_neg,Finset.sum_neg_distrib] at a
  --> a : 0 ≤ ∑ x_1, ∑ a₁, Kg (s x_1 + s a₁) (x a₁) (x x_1) + -∑ x_1, ∑ x_2, qq ↑x_1 * Kg (qw ↑x_1 + s x_2) (x x_2) (ax (qz ↑x_1)) + -(∑ x_1, ∑ x_2, qq ↑x_2 * Kg (s x_1 + qw ↑x_2) (ax (qz ↑x_2)) (x x_1) + -∑ x, ∑ x_1, qq ↑x * qq ↑x_1 * Kg (qw ↑x + qw ↑x_1) (ax (qz ↑x_1)) (ax (qz ↑x)))
  have b:∑i,∑j,Kg (s i+s j) (x j) (x i)≤∑i,∑j,(1/‖x i-x j‖+if i=j then KK (s i+s i) 0 else 0) := by
    gcongr with i _ j _; split_ifs with e
    --> i : Fin 8;  a✝¹ : i ∈ Finset.univ;  j : Fin 8;  a✝ : j ∈ Finset.univ;  e : i = j
    --> ⊢ Kg (s i + s j) (x j) (x i) ≤ 1 / ‖x i - x j‖ + KK (s i + s i) 0
    · subst e; /-> ⊢ Kg (s i + s i) (x i) (x i) ≤ 1 / ‖x i - x i‖ + KK (s i + s i) 0 -/ simp [(Kpos (add_pos (p i) (p i)) _ _).2]
    --> i : Fin 8;  a✝¹ : i ∈ Finset.univ;  j : Fin 8;  a✝ : j ∈ Finset.univ;  e : ¬i = j
    --> ⊢ Kg (s i + s j) (x j) (x i) ≤ 1 / ‖x i - x j‖ + 0
    · simpa using Kle (add_pos (p i) (p j)) (inj i j e)
  have c:∑k:Fin nq,∑i,qq k*Kg (qw k+s i) (x i) (ax (qz k))=∑i,∑k:Fin nq,qq k*Kg (s i+qw k) (ax (qz k)) (x i) := by
    rw [Finset.sum_comm]; sc; sc; /-> x✝³ : Fin 8;  x✝² : x✝³ ∈ Finset.univ;  x✝¹ : Fin nq;  x✝ : x✝¹ ∈ Finset.univ  ⊢ qq ↑x✝¹ * Kg (qw ↑x✝¹ + s x✝³) (x x✝³) (ax (qz ↑x✝¹)) = qq ↑x✝¹ * Kg (s x✝³ + qw ↑x✝¹) (ax (qz ↑x✝¹)) (x x✝³) -/ rw [Kgc,add_comm]
  rw [c] at a
  --> a : 0 ≤ … + -∑ i, ∑ k, qq ↑k * Kg (s i + qw ↑k) (ax (qz ↑k)) (x i) + …
  simp only [fun i k A B=>(Kpos (add_pos (p i) (w k)) A B).2,fun i k A B=>(Kpos (add_pos (w i) (w k)) A B).2,axd] at a
  --> a : 0 ≤ … + -∑ x_1, ∑ x_2, qq ↑x_2 * KK (s x_1 + qw ↑x_2) (‖x x_1 - ax (qz ↑x_2)‖ ^ 2) + -(∑ x_1, ∑ x_2, qq ↑x_2 * KK (s x_1 + qw ↑x_2) (‖x x_1 - ax (qz ↑x_2)‖ ^ 2) + -∑ x, ∑ x_1, qq ↑x * qq ↑x_1 * KK (qw ↑x + qw ↑x_1) ((qz ↑x - qz ↑x_1) ^ 2))
  simp only [Finset.sum_add_distrib,Finset.sum_ite_eq,Finset.mem_univ,if_true] at b
  --> b : ∑ i, ∑ j, Kg (s i + s j) (x j) (x i) ≤ ∑ x_1, ∑ x_2, 1 / ‖x x_1 - x x_2‖ + ∑ x, KK (s x + s x) 0
  simp only [uu,EH,Finset.sum_range,Finset.sum_sub_distrib,←Finset.sum_div]
  --> ⊢ ∑ x_1, ∑ i, qq ↑i * KK (s x_1 + qw ↑i) (‖x x_1 - ax (qz ↑i)‖ ^ 2) - (∑ i, KK (s i + s i) 0) / 2 - (∑ i, ∑ i_1, qq ↑i * qq ↑i_1 * KK (qw ↑i + qw ↑i_1) ((qz ↑i - qz ↑i_1) ^ 2)) / 2 ≤ (∑ i, ∑ j, 1 / ‖x i - x j‖) / 2
  linarith
end
noncomputable section
open MeasureTheory Real Numerics Finset Equiv
abbrev ee (k:Fin 3) : Space := EuclideanSpace.single k 1
abbrev Pm := Perm (Fin 8)
def Gp : Subgroup Pm where
  carrier := {p | ∀i,(p i).val/5=i.val/5}
  one_mem' := fun _=>rfl
  mul_mem' := fun a b i=>(a _).trans (b i)
  inv_mem' := fun {p} a i=>by simpa using (a (p⁻¹ i)).symm
@[irreducible] instance gpF : Fintype Gp := Fintype.ofFinite _
def sn (p:Gp) : ℝ := ((Perm.sign p.1:ℤ):ℝ)
lemma snm (p q) : sn (p*q)=sn p*sn q := by simp [sn]
lemma sn2 (p) : sn p*sn p=1 := by unfold sn; /-> ⊢ ↑↑(Perm.sign ↑p) * ↑↑(Perm.sign ↑p) = 1 -/ rcases Int.units_eq_one_or (Perm.sign p.1) with h|h <;> simp [h]
lemma swm {i j:Fin 8} : swap i j∈Gp ↔ i.val/5=j.val/5 := by
  refine ⟨fun h=>by simpa using h j,fun h k=>?_⟩
  --> h : ↑i / 5 = ↑j / 5;  k : Fin 8  ⊢ ↑((swap i j) k) / 5 = ↑k / 5
  rw [swap_apply_def]; /-> ⊢ ↑(if k = i then j else if k = j then i else k) / 5 = ↑k / 5 -/ split_ifs <;> simp_all
lemma sns {i j} (h:i≠j) (m) : sn ⟨swap i j,m⟩= -1 := by simp [sn,h]
def Dt (f:Fin 8→Fin 8→ℝ) := ∑p:Gp,sn p*∏i,f (p.1 i) i
def NG : ℝ := Fintype.card Gp
lemma NG0 : 0<NG := Nat.cast_pos.2 Fintype.card_pos
lemma Dt2 (f) : Dt f^2=∑p:Gp,∑q:Gp,sn q*∏i,(f (p.1 i) i*f (p.1 (q.1 i)) i) := by
  rw [sq,Dt,sum_mul_sum]; refine sum_congr rfl fun p _=>?_
  --> p : ↥Gp;  x✝ : p ∈ univ
  --> ⊢ ∑ j, (sn p * ∏ i, f (↑p i) i) * (sn j * ∏ i, f (↑j i) i) = ∑ q, sn q * ∏ i, f (↑p i) i * f (↑p (↑q i)) i
  rw [←Equiv.sum_comp (Equiv.mulLeft p)]; refine Finset.sum_congr rfl fun q _=>?_
  --> q : ↥Gp;  x✝ : q ∈ univ
  --> ⊢ (sn p * ∏ i, f (↑p i) i) * (sn ((Equiv.mulLeft p) q) * ∏ i, f (↑((Equiv.mulLeft p) q) i) i) = …
  simp only [coe_mulLeft,snm,prod_mul_distrib,Subgroup.coe_mul,Perm.mul_apply]
  --> ⊢ (sn p * ∏ i, f (↑p i) i) * (sn p * sn q * ∏ i, f (↑p (↑q i)) i) = sn q * ((∏ i, f (↑p i) i) * ∏ x, f (↑p (↑q x)) x)
  rw [mul_mul_mul_comm,←mul_assoc (sn p),sn2,one_mul]
lemma Dtp (f:Fin 8→Fin 8→ℝ) (q:Gp) : Dt (fun a i=>f a (q.1 i))=sn q*Dt f := by
  rw [Dt,←Equiv.sum_comp (Equiv.mulRight q),Dt,mul_sum]; refine sum_congr rfl fun p _=>?_
  --> p : ↥Gp;  x✝ : p ∈ univ
  --> ⊢ sn ((Equiv.mulRight q) p) * ∏ i, f (↑((Equiv.mulRight q) p) i) (↑q i) = sn q * (sn p * ∏ i, f (↑p i) i)
  rw [←Equiv.prod_comp q.1 (fun i=>f (p.1 i) i)]
  --> ⊢ … = sn q * (sn p * ∏ i, f (↑p (↑q i)) (↑q i))
  simp only [coe_mulRight,snm,Subgroup.coe_mul,Perm.mul_apply]; /-> ⊢ sn p * sn q * ∏ i, f (↑p (↑q i)) (↑q i) = sn q * (sn p * ∏ i, f (↑p (↑q i)) (↑q i)) -/ ring
lemma fix2 (q:Pm) (i j) (h:∀k,k≠i→k≠j→q k=k) : q=1 ∨ q=swap i j := …  -- left out, as it's proved elsewhere
section
variable {φ:Fin 8→Space→ℝ} (hon:∀a b:Fin 8,a.val/5=b.val/5→HI (fun x=>φ a x*φ b x) (if a=b then 1 else 0))
include hon
lemma onp (p q:Gp) (k) : HI (fun x=>φ (p.1 k) x*φ (p.1 (q.1 k)) x) (if q.1 k=k then 1 else 0) := by
  simpa [eq_comm] using hon (p.1 k) (p.1 (q.1 k)) (by rw [p.2,p.2,q.2])
lemma sc1 (i:Fin 8) (g:Fin 8→Space→ℝ) (w:Space→ℝ) (M:Fin 8→Fin 8→ℝ) (h:∀a b,HI (fun x=>g a x*g b x*w x) (M a b)) :
    HI (fun x:Cf=>Dt (fun a k=>if k=i then g a (x k) else φ a (x k))^2*w (x i)) (∑p:Gp,M (p.1 i) (p.1 i)) := by
  have t (p q:Gp):=HI.pi (f:=fun k x=>(if k=i then g (p.1 k) x else φ (p.1 k) x)*(if k=i then g (p.1 (q.1 k)) x else φ (p.1 (q.1 k)) x)*(if k=i then w x else 1)) (a:=fun k=>if k=i then M (p.1 k) (p.1 (q.1 k)) else if q.1 k=k then 1 else 0) (fun k=>by
    --> p q : ↥Gp;  k : Fin 8
    --> ⊢ HI (fun x => ((if k = i then g (↑p k) x else φ (↑p k) x) * if k = i then g (↑p (↑q k)) x else φ (↑p (↑q k)) x) * if k = i then w x else 1) (if k = i then M (↑p k) (↑p (↑q k)) else if ↑q k = k then 1 else 0)
    by_cases e:k=i <;> simp only [e,if_true,if_false,mul_one]; exact h _ _; /-> e : ¬k = i  ⊢ HI (fun x => φ (↑p k) x * φ (↑p (↑q k)) x) (if ↑q k = k then 1 else 0) -/ exact onp hon p q k)
  --> t : ∀ (p q : ↥Gp), HI (fun x => ∏ i_1, ((if i_1 = i then g (↑p i_1) (x i_1) else φ (↑p i_1) (x i_1)) * if i_1 = i then g (↑p (↑q i_1)) (x i_1) else φ (↑p (↑q i_1)) (x i_1)) * if i_1 = i then w (x i_1) else 1) (∏ i_1, if i_1 = i then M (↑p i_1) (↑p (↑q i_1)) else if ↑q i_1 = i_1 then 1 else 0)
  refine (HI.sum univ fun p _=>HI.sum univ fun q _=>(t p q).mul (sn q)).cg (fun x=>?_) ?_
  --> x : Fin 8 → Space
  --> ⊢ (∑ i_1, ∑ i_2, sn i_2 * ∏ i_3, ((if i_3 = i then g (↑i_1 i_3) (x i_3) else φ (↑i_1 i_3) (x i_3)) * if i_3 = i then g (↑i_1 (↑i_2 i_3)) (x i_3) else φ (↑i_1 (↑i_2 i_3)) (x i_3)) * if i_3 = i then w (x i_3) else 1) = …
  · simp only [Dt2,sum_mul]; sc; sc; rw [prod_mul_distrib,prod_ite_eq',if_pos (mem_univ _),mul_assoc]
  --> ⊢ (∑ i_1, ∑ i_2, sn i_2 * ∏ i_3, if i_3 = i then M (↑i_1 i_3) (↑i_1 (↑i_2 i_3)) else if ↑i_2 i_3 = i_3 then 1 else 0) = ∑ p, M (↑p i) (↑p i)
  · sc; rw [Fintype.sum_eq_single 1]; /-> x✝¹ : ↥Gp;  x✝ : x✝¹ ∈ univ  ⊢ (sn 1 * ∏ i_1, if i_1 = i then M (↑x✝¹ i_1) (↑x✝¹ (↑1 i_1)) else if ↑1 i_1 = i_1 then 1 else 0) = M (↑x✝¹ i) (↑x✝¹ i) -/ simp [sn]
    --> x✝¹ : ↥Gp;  x✝ : x✝¹ ∈ univ
    --> ⊢ ∀ (x : ↥Gp), x ≠ 1 → (sn x * ∏ i_1, if i_1 = i then M (↑x✝¹ i_1) (↑x✝¹ (↑x i_1)) else if ↑x i_1 = i_1 then 1 else 0) = 0
    intro q n
    --> q : ↥Gp;  n : q ≠ 1
    --> ⊢ (sn q * ∏ i_1, if i_1 = i then M (↑x✝¹ i_1) (↑x✝¹ (↑q i_1)) else if ↑q i_1 = i_1 then 1 else 0) = 0
    obtain ⟨k,a,b⟩:∃k,k≠i∧q.1 k≠k := by
      by_contra! c; apply n; apply Subtype.ext
      --> c : ∀ (k : Fin 8), k ≠ i → ↑q k = k  ⊢ ↑q = ↑1
      rcases fix2 q.1 i i (fun k a _=>c k a) with e|e; exact e; rw [e,swap_self]; /-> e : ↑q = swap i i  ⊢ Equiv.refl (Fin 8) = ↑1 -/ rfl
    rw [prod_eq_zero (mem_univ k) (by simp [a,b]),mul_zero]
omit hon in
lemma two {i j:Fin 8} (n:i≠j) {F:Space×Space→ℝ} {v} (f:Fin 8→Space→ℝ) {a:Fin 8→ℝ} (h:∀k,HI (f k) (a k)) (H:HI (fun p:Space×Space=>f i p.1*f j p.2*F p) v) :
    HI (fun x:Cf=>(∏k,f k (x k))*F (x i,x j)) (v*∏k,if k=i∨k=j then 1 else a k) := by
  obtain ⟨j,rfl⟩:=Fin.exists_succAbove_eq n.symm
  --> j : Fin 7;  n : i ≠ i.succAbove j;  H : HI (fun p => f i p.1 * f (i.succAbove j) p.2 * F p) v
  --> ⊢ HI (fun x => (∏ k, f k (x k)) * F (x i, x (i.succAbove j))) (v * ∏ k, if k = i ∨ k = i.succAbove j then 1 else a k)
  have r:=HI.pi fun k:Fin 6=>h (i.succAbove (j.succAbove k))
  --> r : HI (fun x => ∏ i_1, f (i.succAbove (j.succAbove i_1)) (x i_1)) (∏ i_1, a (i.succAbove (j.succAbove i_1)))
  have pr {X Y:Type} [MeasureSpace X] [MeasureSpace Y] [SFinite (volume:Measure X)] [SFinite (volume:Measure Y)] {f:X→ℝ} {g:Y→ℝ} {a b} (h:HI f a) (k:HI g b) : HI (fun p:X×Y=>f p.1*g p.2) (a*b) := ⟨h.1.mul_prod k.1,by rw [←h.2,←k.2]; /-> h✝ : ∀ (k : Fin 8), HI (f✝ k) (a✝ k);  H : HI (fun p => f✝ i p.1 * f✝ (i.succAbove j) p.2 * F p) v;  r : HI (fun x => ∏ i_1, f✝ (i.succAbove (j.succAbove i_1)) (x i_1)) (∏ i_1, a✝ (i.succAbove (j.succAbove i_1)));  X Y : Type;  f : X → ℝ;  g : Y → ℝ;  a b : ℝ;  h : HI f a;  k : HI g b  ⊢ ∫ (x : X × Y), (fun p => f p.1 * g p.2) x = (∫ (x : X), f x) * ∫ (x : Y), g x -/ exact integral_prod_mul f g⟩
  have s:=(pr H r).mp MeasurableEquiv.prodAssoc.symm (volume_preserving_prodAssoc.symm _)
  --> s : HI (fun y => f i (MeasurableEquiv.prodAssoc.symm y).1.1 * f (i.succAbove j) (MeasurableEquiv.prodAssoc.symm y).1.2 * F (MeasurableEquiv.prodAssoc.symm y).1 * ∏ i_1, f (i.succAbove (j.succAbove i_1)) ((MeasurableEquiv.prodAssoc.symm y).2 i_1)) (v * ∏ i_1, a (i.succAbove (j.succAbove i_1)))
  have t:=s.mp ((MeasurableEquiv.refl Space).prodCongr (MeasurableEquiv.piFinSuccAbove (fun _=>Space) j)) ((MeasurePreserving.id volume).prod (volume_preserving_piFinSuccAbove (fun _=>Space) j))
  refine (t.mp _ (volume_preserving_piFinSuccAbove (fun _=>Space) i)).cg (fun x=>?_) ?_
  --> x : Fin (7 + 1) → Space  ⊢ (long)
  · rw [Fin.prod_univ_succAbove _ i,Fin.prod_univ_succAbove _ j]
    change f i (x i)*f _ (x (i.succAbove j))*F (x i,x (i.succAbove j))*(∏k,f _ (x (i.succAbove (j.succAbove k))))=_
    --> ⊢ f i (x i) * f (i.succAbove j) (x (i.succAbove j)) * F (x i, x (i.succAbove j)) * ∏ k, f (i.succAbove (j.succAbove k)) (x (i.succAbove (j.succAbove k))) = f i (x i) * (f (i.succAbove j) (x (i.succAbove j)) * ∏ i_1, f (i.succAbove (j.succAbove i_1)) (x (i.succAbove (j.succAbove i_1)))) * F (x i, x (i.succAbove j))
    ring
  --> ⊢ v * ∏ i_1, a (i.succAbove (j.succAbove i_1)) = v * ∏ k, if k = i ∨ k = i.succAbove j then 1 else a k
  · rw [Fin.prod_univ_succAbove _ i,Fin.prod_univ_succAbove _ j]; /-> ⊢ … = v * ((if i = i ∨ i = i.succAbove j then 1 else a i) * ((if i.succAbove j = i ∨ i.succAbove j = i.succAbove j then 1 else a (i.succAbove j)) * ∏ i_1, if i.succAbove (j.succAbove i_1) = i ∨ i.succAbove (j.succAbove i_1) = i.succAbove j then 1 else a (i.succAbove (j.succAbove i_1)))) -/ simp
def ex2 (a b:ℕ) : ℝ := if a=b then 0 else ERI a a b b-if a/5=b/5 then ERI a b b a else 0
lemma sc2 (h:∀a b c d:Fin 8,HI (fun p:Space×Space=>(φ a p.1*φ b p.1)*(φ c p.2*φ d p.2)*(1/‖p.1-p.2‖)) (ERI a b c d)) (i j:Fin 8) :
    HI (fun x:Cf=>Dt (fun a k=>φ a (x k))^2*(1/‖x i-x j‖)) (∑p:Gp,ex2 (p.1 i) (p.1 j)) := by
  by_cases n:i=j
  --> n : i = j
  · simp [n,ex2,HI]
  --> n : ¬i = j
  have t (p q:Gp):=two n (F:=fun p=>1/‖p.1-p.2‖) _ (onp hon p q) (h _ _ _ _)
  --> t : ∀ (p q : ↥Gp), HI (fun x => (∏ k, φ (↑p k) (x k) * φ (↑p (↑q k)) (x k)) * (1 / ‖(x i, x j).1 - (x i, x j).2‖)) (ERI ↑(↑p i) ↑(↑p (↑q i)) ↑(↑p j) ↑(↑p (↑q j)) * ∏ k, if k = i ∨ k = j then 1 else if ↑q k = k then 1 else 0)
  refine (HI.sum univ fun p _=>HI.sum univ fun q _=>(t p q).mul (sn q)).cg (fun x=>?_) (sum_congr rfl fun p _=>?_)
  --> x : Cf
  --> ⊢ ∑ i_1, ∑ i_2, sn i_2 * ((∏ k, φ (↑i_1 k) (x k) * φ (↑i_1 (↑i_2 k)) (x k)) * (1 / ‖(x i, x j).1 - (x i, x j).2‖)) = …
  · simp only [Dt2,sum_mul]; /-> ⊢ ∑ x_1, ∑ x_2, sn x_2 * ((∏ k, φ (↑x_1 k) (x k) * φ (↑x_1 (↑x_2 k)) (x k)) * (1 / ‖x i - x j‖)) = ∑ x_1, ∑ i_1, (sn i_1 * ∏ i, φ (↑x_1 i) (x i) * φ (↑x_1 (↑i_1 i)) (x i)) * (1 / ‖x i - x j‖) -/ scr
  --> p : ↥Gp;  x✝ : p ∈ univ
  --> ⊢ ∑ i_1, sn i_1 * (ERI ↑(↑p i) ↑(↑p (↑i_1 i)) ↑(↑p j) ↑(↑p (↑i_1 j)) * ∏ k, if k = i ∨ k = j then 1 else if ↑i_1 k = k then 1 else 0) = ex2 ↑(↑p i) ↑(↑p j)
  have e (q:Pm) : (∏k,if k=i∨k=j then (1:ℝ) else if q k=k then 1 else 0)=(if q=1 then 1 else 0)+(if q=swap i j then 1 else 0) := by
    by_cases c:∀k,k≠i→k≠j→q k=k
    --> c : ∀ (k : Fin 8), k ≠ i → k ≠ j → q k = k
    · rw [prod_eq_one (fun k _=>by have:=c k; /-> k : Fin 8;  x✝ : k ∈ univ;  this : k ≠ i → k ≠ j → q k = k  ⊢ (if k = i ∨ k = j then 1 else if q k = k then 1 else 0) = 1 -/ split_ifs <;> tauto)]
      --> ⊢ 1 = (if q = 1 then 1 else 0) + if q = swap i j then 1 else 0
      rcases fix2 q i j c with rfl|rfl <;> simp [n,eq_comm (a:=(1:Pm))]
    --> c : ¬∀ (k : Fin 8), k ≠ i → k ≠ j → q k = k
    · push Not at c; obtain ⟨k,a,b,c⟩:=c
      --> k : Fin 8;  a : k ≠ i;  b : k ≠ j;  c : q k ≠ k
      rw [prod_eq_zero (mem_univ k) (by simp [a,b,c]),if_neg (by rintro rfl; exact c rfl),if_neg (by rintro rfl; exact c (swap_apply_of_ne_of_ne a b)),add_zero]
  simp only [e,mul_add,sum_add_distrib]
  --> ⊢ ∑ x, sn x * (ERI ↑(↑p i) ↑(↑p (↑x i)) ↑(↑p j) ↑(↑p (↑x j)) * if ↑x = 1 then 1 else 0) + ∑ x, sn x * (ERI ↑(↑p i) ↑(↑p (↑x i)) ↑(↑p j) ↑(↑p (↑x j)) * if ↑x = swap i j then 1 else 0) = ex2 ↑(↑p i) ↑(↑p j)
  rw [ex2,if_neg (by simpa [Fin.val_inj] using n),p.2,p.2,sub_eq_add_neg]; congr 1
  --> ⊢ … = ERI ↑(↑p i) ↑(↑p i) ↑(↑p j) ↑(↑p j)
  · rw [Fintype.sum_eq_single 1]; simp [sn]; intro q n; /-> q : ↥Gp;  n : q ≠ 1  ⊢ sn q * (ERI ↑(↑p i) ↑(↑p (↑q i)) ↑(↑p j) ↑(↑p (↑q j)) * if ↑q = 1 then 1 else 0) = 0 -/ simp [n]
  --> ⊢ … = -if ↑i / 5 = ↑j / 5 then ERI ↑(↑p i) ↑(↑p j) ↑(↑p j) ↑(↑p i) else 0
  · split_ifs with m
    --> m : ↑i / 5 = ↑j / 5  ⊢ … = -ERI ↑(↑p i) ↑(↑p j) ↑(↑p j) ↑(↑p i)
    · rw [Fintype.sum_eq_single ⟨_,swm.2 m⟩]; /-> ⊢ sn ⟨swap i j, ⋯⟩ * (ERI ↑(↑p i) ↑(↑p (↑⟨swap i j, ⋯⟩ i)) ↑(↑p j) ↑(↑p (↑⟨swap i j, ⋯⟩ j)) * if ↑⟨swap i j, ⋯⟩ = swap i j then 1 else 0) = … -/ simp [sns n]
      --> ⊢ ∀ (x : ↥Gp), x ≠ ⟨swap i j, ⋯⟩ → … = 0
      intro q n; rw [if_neg fun e=>n (Subtype.ext e)]; /-> q : ↥Gp;  n : q ≠ ⟨swap i j, ⋯⟩  ⊢ sn q * (ERI ↑(↑p i) ↑(↑p (↑q i)) ↑(↑p j) ↑(↑p (↑q j)) * 0) = 0 -/ simp
    --> m : ¬↑i / 5 = ↑j / 5
    --> ⊢ ∑ x, sn x * (ERI ↑(↑p i) ↑(↑p (↑x i)) ↑(↑p j) ↑(↑p (↑x j)) * if ↑x = swap i j then 1 else 0) = -0
    · rw [neg_zero]; refine sum_eq_zero fun q _=>?_
      --> q : ↥Gp;  x✝ : q ∈ univ
      --> ⊢ sn q * (ERI ↑(↑p i) ↑(↑p (↑q i)) ↑(↑p j) ↑(↑p (↑q j)) * if ↑q = swap i j then 1 else 0) = 0
      rw [if_neg fun e:q.1=swap i j=>m (swm.1 (e ▸ q.2))]; /-> ⊢ sn q * (ERI ↑(↑p i) ↑(↑p (↑q i)) ↑(↑p j) ↑(↑p (↑q j)) * 0) = 0 -/ simp
omit hon in
lemma dline {E} [NormedAddCommGroup E] [NormedSpace ℝ E] {f:E→ℝ} (h:Differentiable ℝ f) (x v:E) : HasDerivAt (fun t:ℝ=>f (x+t•v)) (fderiv ℝ f x v) 0 := (h x).hasFDerivAt.hasLineDerivAt v
omit hon in
lemma Dtd (h:∀a,ContDiff ℝ (⊤:ℕ∞) (φ a)) : ContDiff ℝ (⊤:ℕ∞) (fun x:Cf=>Dt fun a k=>φ a (x k)) := by unfold Dt; /-> ⊢ ContDiff ℝ ↑⊤ fun x => ∑ p, sn p * ∏ i, (fun a k => φ a (x k)) (↑p i) i -/ fun_prop
omit hon in
lemma Dtf (h:∀a,ContDiff ℝ (⊤:ℕ∞) (φ a)) (x i v) : fderiv ℝ (fun x:Cf=>Dt fun a k=>φ a (x k)) x (Pi.single i v)=Dt fun a k=>if k=i then fderiv ℝ (φ a) (x k) v else φ a (x k) := by
  refine (dline ((Dtd h).differentiable (by simp)) _ _).unique ?_
  --> ⊢ HasDerivAt (fun t => Dt fun a k => φ a ((x + t • Pi.single i v) k)) (Dt …) 0
  unfold Dt; refine HasDerivAt.fun_sum fun p _=>HasDerivAt.const_mul _ ?_
  --> p : ↥Gp;  x✝ : p ∈ univ
  --> ⊢ HasDerivAt (fun t => ∏ i_1, (fun a k => φ a ((x + t • Pi.single i v) k)) (↑p i_1) i_1) (∏ i_1, (fun a k => …) (↑p i_1) i_1) 0
  simp only [Fin.prod_univ_succAbove _ i]
  --> ⊢ HasDerivAt (fun t => φ (↑p i) ((x + t • Pi.single i v) i) * ∏ i_1, φ (↑p (i.succAbove i_1)) ((x + t • Pi.single i v) (i.succAbove i_1))) ((if True then (fderiv ℝ (φ (↑p i)) (x i)) v else φ (↑p i) (x i)) * ∏ i_1, if i.succAbove i_1 = i then (fderiv ℝ (φ (↑p (i.succAbove i_1))) (x (i.succAbove i_1))) v else φ (↑p (i.succAbove i_1)) (x (i.succAbove i_1))) 0
  simpa using (dline ((h (p.1 i)).differentiable (by simp)) (x i) v).mul_const (∏k,φ (p.1 (i.succAbove k)) (x (i.succAbove k)))
end
lemma fock (f:Fin 8→Fin 8→ℝ) (h:∀a,∃b:Fin 8,b.val<5∧f a=f b) (j:Fin 8) (hj:5≤j.val) : Dt f=∑i:Fin 8 with i.val<5,Dt fun a k=>f a (swap i j k) := by
  choose b b5 hb using h
  --> b : Fin 8 → Fin 8;  b5 : ∀ (a : Fin 8), ↑(b a) < 5;  hb : ∀ (a : Fin 8), f a = f (b a)
  let m (p:Gp) := p.1.symm (b (p.1 j))
  have pm (p:Gp) : p.1 (m p)=b (p.1 j) := by simp [m]
  have m5 (p:Gp) : (m p).val<5 := by have a:=p.2 (m p); rw [pm] at a; have:=b5 (p.1 j); /-> a : ↑(b (↑p j)) / 5 = ↑(m p) / 5;  this : ↑(b (↑p j)) < 5 -/ omega
  let T (p:Gp) (i:Fin 8) := sn p*∏k,f (p.1 (swap i j k)) k
  have e (i) : (Dt fun a k=>f a (swap i j k))=∑p,T p i := by
    unfold Dt T; sc; rw [←Equiv.prod_comp (swap i j)]; /-> x✝¹ : ↥Gp;  x✝ : x✝¹ ∈ univ  ⊢ sn x✝¹ * ∏ i_1, (fun a k => f a ((swap i j) k)) (↑x✝¹ ((swap i j) i_1)) ((swap i j) i_1) = sn x✝¹ * ∏ k, f (↑x✝¹ ((swap i j) k)) k -/ simp
  have jm (p) : j≠m p := by have:=m5 p; /-> this : ↑(m p) < 5 -/ omega
  let g (p:Gp) (i:Fin 8) (hi:i.val<5) : Gp := p*⟨swap (m p) i,swm.2 (by have:=m5 p; /-> p : ↥Gp;  i : Fin 8;  hi : ↑i < 5;  this : ↑(m p) < 5  ⊢ ↑(m p) / 5 = ↑i / 5 -/ omega)⟩
  have ga (p i hi k) : (g p i hi).1 k=p.1 (swap (m p) i k) := rfl
  have gm (p i hi) : m (g p i hi)=i := by
    apply (g p i hi).1.injective; /-> ⊢ ↑(g p i hi) (m (g p i hi)) = ↑(g p i hi) i -/ rw [pm,ga,ga,swap_apply_right,pm,swap_apply_of_ne_of_ne (jm p) (by omega)] <;> exact hi
  have fe (p:Gp) : f (p.1 (m p))=f (p.1 j) := by rw [pm,←hb]
  have z:∑x:Gp×Fin 8 with x.2.val<5∧m x.1≠x.2,T x.1 x.2=0 := by
    refine sum_involution (fun x h=>(g x.1 x.2 (mem_filter.1 h).2.1,m x.1)) ?_ ?_ ?_ ?_
    --> ⊢ ∀ (a : ↥Gp × Fin 8) (ha : a ∈ {x | ↑x.2 < 5 ∧ m x.1 ≠ x.2}), T a.1 a.2 + T (g a.1 a.2 ⋯, m a.1).1 (g a.1 a.2 ⋯, m a.1).2 = 0
    all_goals rintro ⟨p,i⟩ h; obtain ⟨hi,n⟩:=(mem_filter.1 h).2; dsimp only at hi n ⊢
    --> p : ↥Gp;  i : Fin 8;  h : (p, i) ∈ {x | ↑x.2 < 5 ∧ m x.1 ≠ x.2};  hi : ↑i < 5;  n : m p ≠ i
    --> ⊢ T p i + T (g p i ⋯) (m p) = 0
    · have ji:j≠i := by omega
      have s:sn (g p i hi)= -sn p := by simp only [g,snm,sns n,mul_neg,mul_one]
      simp only [T,s,ga,neg_mul,add_neg_eq_zero]; congr 1; refine prod_congr rfl fun k _=>?_
      --> k : Fin 8;  x✝ : k ∈ univ  ⊢ f (↑p ((swap i j) k)) k = f (↑p ((swap (m p) i) ((swap (m p) j) k))) k
      by_cases a:k=i
      --> a : k = i
      · simp [a,swap_apply_def,n,n.symm,ji,ji.symm,fe]
      --> a : ¬k = i
      by_cases c:k=j
      --> c : k = j
      · simp [c]
      --> c : ¬k = j
      by_cases d:k=m p
      --> d : k = m p
      · simp [d,swap_apply_def,n,ji,jm p,(jm p).symm,fe]
      --> d : ¬k = m p
      simp [swap_apply_def,a,c,d]
    --> p : ↥Gp;  i : Fin 8;  h : (p, i) ∈ {x | ↑x.2 < 5 ∧ m x.1 ≠ x.2};  hi : ↑i < 5;  n : m p ≠ i
    --> ⊢ T p i ≠ 0 → (g p i ⋯, m p) ≠ (p, i)
    · exact fun _ e=>n (congrArg Prod.snd e)
    --> p : ↥Gp;  i : Fin 8;  h : (p, i) ∈ {x | ↑x.2 < 5 ∧ m x.1 ≠ x.2};  hi : ↑i < 5;  n : m p ≠ i
    --> ⊢ (g p i ⋯, m p) ∈ {x | ↑x.2 < 5 ∧ m x.1 ≠ x.2}
    · simp [m5,gm,n.symm]
    --> p : ↥Gp;  i : Fin 8;  h : (p, i) ∈ {x | ↑x.2 < 5 ∧ m x.1 ≠ x.2};  hi : ↑i < 5;  n : m p ≠ i
    --> ⊢ (g (g p i ⋯) (m p) ⋯, m (g p i ⋯)) = (p, i)
    · refine Prod.ext (Subtype.ext (Equiv.ext fun k=>?_)) (gm p i hi)
      --> k : Fin 8  ⊢ ↑(g (g p i ⋯) (m p) ⋯, m (g p i ⋯)).1 k = ↑(p, i).1 k
      simp only [ga,gm]; /-> ⊢ ↑p ((swap (m p) i) ((swap i (m p)) k)) = ↑p k -/ rw [swap_comm i,swap_apply_self]
  simp only [e]; rw [sum_comm,←add_zero (Dt f),←z,sum_filter,Fintype.sum_prod_type,Dt,←sum_add_distrib]
  --> ⊢ ∑ x, (sn x * ∏ i, f (↑x i) i + ∑ y, if ↑(x, y).2 < 5 ∧ m (x, y).1 ≠ (x, y).2 then T (x, y).1 (x, y).2 else 0) = ∑ y, ∑ x with ↑x < 5, T y x
  refine sum_congr rfl fun p _=>?_
  --> p : ↥Gp;  x✝ : p ∈ univ
  --> ⊢ (sn p * ∏ i, f (↑p i) i + ∑ y, if ↑(p, y).2 < 5 ∧ m (p, y).1 ≠ (p, y).2 then T (p, y).1 (p, y).2 else 0) = ∑ x with ↑x < 5, T p x
  rw [←add_sum_erase (univ.filter fun i:Fin 8=>i.val<5) _ (a:=m p) (by simp [m5]),←sum_filter]
  --> ⊢ sn p * ∏ i, f (↑p i) i + ∑ a with ↑(p, a).2 < 5 ∧ m (p, a).1 ≠ (p, a).2, T (p, a).1 (p, a).2 = T p (m p) + ∑ x ∈ {i | ↑i < 5}.erase (m p), T p x
  congr 1
  --> ⊢ sn p * ∏ i, f (↑p i) i = T p (m p)
  · unfold T; congr 1; refine prod_congr rfl fun k _=>?_
    --> k : Fin 8;  x✝ : k ∈ univ  ⊢ f (↑p k) k = f (↑p ((swap (m p) j) k)) k
    rw [swap_apply_def]; split_ifs with a c; rw [a,fe]; rw [c,fe]; /-> a : ¬k = m p;  c : ¬k = j  ⊢ f (↑p k) k = f (↑p k) k -/ rfl
  --> ⊢ ∑ a with ↑(p, a).2 < 5 ∧ m (p, a).1 ≠ (p, a).2, T (p, a).1 (p, a).2 = ∑ x ∈ {i | ↑i < 5}.erase (m p), T p x
  · refine sum_congr ?_ fun _ _=>rfl
    --> ⊢ {a | ↑(p, a).2 < 5 ∧ m (p, a).1 ≠ (p, a).2} = {i | ↑i < 5}.erase (m p)
    ext i; /-> i : Fin 8  ⊢ i ∈ {a | ↑(p, a).2 < 5 ∧ m (p, a).1 ≠ (p, a).2} ↔ i ∈ {i | ↑i < 5}.erase (m p) -/ simp [and_comm,eq_comm]
open Filter Topology in
lemma cutoff (ψ:Cf→ℝ) (d:ContDiff ℝ (⊤:ℕ∞) ψ) (al:states.Allowed ψ) {N V E:ℝ} {T:Fin 8→Fin 3→ℝ} (p:0<N) (hn:HI (fun x=>ψ x^2) N)
    (hv:HI (fun x=>states.potential x*ψ x^2) V) (ht:∀i k,HI (fun x=>fderiv ℝ ψ x (Pi.single i (ee k))^2) (T i k)) (l:((∑i,∑k,T i k)/2+V)/N<E) : ∃u,states.IsState u∧states.energy u<E := by
  let b:ContDiffBump (0:ℝ) := ⟨1,2,by norm_num,by norm_num⟩
  let χ (x:Cf) := b (∑i,‖x i‖^2)
  have cd:ContDiff ℝ (⊤:ℕ∞) χ := b.contDiff.comp (ContDiff.sum fun i _=>(contDiff_apply ℝ Space i).norm_sq ℝ)
  have c0:χ 0=1 := b.one_of_mem_closedBall (by simp [b])
  have cs:HasCompactSupport χ := by
    refine .intro (isCompact_closedBall 0 2) fun x h=>b.zero_of_le_dist ?_
    --> x : Cf;  h : x ∉ Metric.closedBall 0 2  ⊢ b.rOut ≤ dist (∑ i, ‖x i‖ ^ 2) 0
    rw [mem_closedBall_zero_iff,pi_norm_le_iff_of_nonneg (by norm_num)] at h; push Not at h; obtain ⟨i,h⟩:=h
    --> i : Fin 8;  h : 2 < ‖x i‖
    have:=single_le_sum (f:=fun i=>‖x i‖^2) (fun _ _=>sq_nonneg _) (mem_univ i)
    --> this : ‖x i‖ ^ 2 ≤ ∑ x_1, ‖x x_1‖ ^ 2
    rw [dist_zero_right]; refine le_trans ?_ (le_abs_self _); change 2≤_; /-> ⊢ 2 ≤ ∑ i, ‖x i‖ ^ 2 -/ nlinarith
  have c1 (x) : χ x^2≤1 := pow_le_one₀ b.nonneg b.le_one
  have cp (t:ℝ) (x:Cf) (q:Pm) : χ (t•(x∘q))=χ (t•x) := congrArg b (Equiv.sum_comp q fun i=>‖t•x i‖^2)
  have cg (t:ℝ) (x:Cf) (g:Space→Space) (h:∀y,‖g y‖^2=‖y‖^2) : χ (t•(g∘x))=χ (t•x) := by simp only [χ,Pi.smul_apply,norm_smul,mul_pow,Function.comp,h]
  clear_value χ
  have cc:=cd.continuous; have dc:=d.continuous
  --> cc : Continuous χ;  dc : Continuous ψ
  have cf:=cd.continuous_fderiv (by simp); have df:=d.continuous_fderiv (by simp)
  --> cf : Continuous (fderiv ℝ χ);  df : Continuous (fderiv ℝ ψ)
  have dom (F:ℝ→Cf→ℝ) (B:Cf→ℝ) (i:Integrable B) (m:∀t,AEStronglyMeasurable (F t)) (c:∀x,Continuous (F · x)) (h:∀t∈Set.Ioo (0:ℝ) 1,∀x,‖F t x‖≤B x) : (∀t∈Set.Ioo (0:ℝ) 1,Integrable (F t)) ∧ Tendsto (fun t=>∫x,F t x) (𝓝[>] 0) (𝓝 (∫x,F 0 x)) :=
    ⟨fun t k=>i.mono' (m t) (.of_forall (h t k)),tendsto_integral_filter_of_dominated_convergence B (.of_forall m) (by filter_upwards [Ioo_mem_nhdsGT one_pos] with t k using .of_forall (h t k)) i (.of_forall fun x=>(c x).continuousWithinAt)⟩
  have A (f:Cf→ℝ) (i:Integrable f volume):=dom (fun t x=>χ (t•x)^2*f x) (fun x=>‖f x‖) i.norm (fun t=>(Continuous.aestronglyMeasurable (f:=fun x:Cf=>χ (t•x)^2) (by fun_prop)).mul i.1) (by fun_prop) (fun t _ x=>by rw [norm_mul,norm_of_nonneg (sq_nonneg _)]; /-> f : Cf → ℝ;  i : Integrable f volume;  t : ℝ;  x✝ : t ∈ Set.Ioo 0 1;  x : Cf  ⊢ χ (t • x) ^ 2 * ‖f x‖ ≤ ‖f x‖ -/ exact mul_le_of_le_one_left (norm_nonneg _) (c1 _))
  --> A : ∀ (f : Cf → ℝ), Integrable f volume → (∀ t ∈ Set.Ioo 0 1, Integrable (fun x => χ (t • x) ^ 2 * f x) volume) ∧ Tendsto (fun t => ∫ (x : Cf), χ (t • x) ^ 2 * f x) (𝓝[>] 0) (𝓝 (∫ (x : Cf), χ (0 • x) ^ 2 * f x))
  choose C hC using fun v=>(cs.fderiv_apply ℝ v).exists_bound_of_continuous (by fun_prop)
  --> C : Cf → ℝ;  hC : ∀ (v x : Cf), ‖(fderiv ℝ χ x) v‖ ≤ C v
  have B' (v:Cf) (i:Integrable (fun x=>fderiv ℝ ψ x v^2) volume):=dom (fun t x=>(χ (t•x)*fderiv ℝ ψ x v+t*fderiv ℝ χ (t•x) v*ψ x)^2) (fun x=>2*fderiv ℝ ψ x v^2+2*C v^2*ψ x^2) ((i.const_mul _).add (hn.1.const_mul _)) (fun t=>Continuous.aestronglyMeasurable (by fun_prop)) (by fun_prop) (fun t h x=>by
    --> v : Cf;  i : Integrable (fun x => (fderiv ℝ ψ x) v ^ 2) volume;  t : ℝ;  h : t ∈ Set.Ioo 0 1;  x : Cf
    --> ⊢ ‖(χ (t • x) * (fderiv ℝ ψ x) v + t * (fderiv ℝ χ (t • x)) v * ψ x) ^ 2‖ ≤ 2 * (fderiv ℝ ψ x) v ^ 2 + 2 * C v ^ 2 * ψ x ^ 2
    rw [norm_of_nonneg (sq_nonneg _)]
    --> ⊢ (χ (t • x) * (fderiv ℝ ψ x) v + t * (fderiv ℝ χ (t • x)) v * ψ x) ^ 2 ≤ 2 * (fderiv ℝ ψ x) v ^ 2 + 2 * C v ^ 2 * ψ x ^ 2
    have a:=abs_le.1 (hC v (t•x))
    --> a : -C v ≤ (fderiv ℝ χ (t • x)) v ∧ (fderiv ℝ χ (t • x)) v ≤ C v
    have a:(t*fderiv ℝ χ (t•x) v)^2≤C v^2 := by rw [mul_pow]; /-> ⊢ t ^ 2 * (fderiv ℝ χ (t • x)) v ^ 2 ≤ C v ^ 2 -/ exact (mul_le_of_le_one_left (sq_nonneg _) (pow_le_one₀ h.1.le h.2.le)).trans (sq_le_sq' a.1 a.2)
    linarith [sq_nonneg (χ (t•x)*fderiv ℝ ψ x v-t*fderiv ℝ χ (t•x) v*ψ x),mul_le_mul_of_nonneg_right a (sq_nonneg (ψ x)),mul_le_mul_of_nonneg_right (c1 (t•x)) (sq_nonneg (fderiv ℝ ψ x v))])
  --> B' : ∀ (v : Cf), Integrable (fun x => (fderiv ℝ ψ x) v ^ 2) volume → (∀ t ∈ Set.Ioo 0 1, Integrable (fun x => (χ (t • x) * (fderiv ℝ ψ x) v + t * (fderiv ℝ χ (t • x)) v * ψ x) ^ 2) volume) ∧ Tendsto (fun t => ∫ (x : Cf), (χ (t • x) * (fderiv ℝ ψ x) v + t * (fderiv ℝ χ (t • x)) v * ψ x) ^ 2) (𝓝[>] 0) (𝓝 (∫ (x : Cf), (χ (0 • x) * (fderiv ℝ ψ x) v + 0 * (fderiv ℝ χ (0 • x)) v * ψ x) ^ 2))
  have B:=fun i k=>B' _ (ht i k).1
  have n:=A _ hn.1; have v:=A _ hv.1
  --> n : (∀ t ∈ Set.Ioo 0 1, Integrable (fun x => χ (t • x) ^ 2 * ψ x ^ 2) volume) ∧ Tendsto (fun t => ∫ (x : Cf), χ (t • x) ^ 2 * ψ x ^ 2) (𝓝[>] 0) (𝓝 (∫ (x : Cf), χ (0 • x) ^ 2 * ψ x ^ 2))
  --> v : (∀ t ∈ Set.Ioo 0 1, Integrable (fun x => χ (t • x) ^ 2 * (states.potential x * ψ x ^ 2)) volume) ∧ Tendsto (fun t => ∫ (x : Cf), χ (t • x) ^ 2 * (states.potential x * ψ x ^ 2)) (𝓝[>] 0) (𝓝 (∫ (x : Cf), χ (0 • x) ^ 2 * (states.potential x * ψ x ^ 2)))
  simp only [zero_smul,c0,one_pow,one_mul,zero_mul,add_zero,hn.2,hv.2,(ht _ _).2] at n v B
  --> n : … ∧ Tendsto … (𝓝[>] 0) (𝓝 N);  v : … ∧ Tendsto … (𝓝[>] 0) (𝓝 V)
  --> B : ∀ (i : Fin 8) (k : Fin 3), (∀ t ∈ Set.Ioo 0 1, Integrable (fun x => (χ (t • x) * (fderiv ℝ ψ x) (Pi.single i (ee k)) + t * (fderiv ℝ χ (t • x)) (Pi.single i (ee k)) * ψ x) ^ 2) volume) ∧ Tendsto (fun t => ∫ (x : Cf), (χ (t • x) * (fderiv ℝ ψ x) (Pi.single i (ee k)) + t * (fderiv ℝ χ (t • x)) (Pi.single i (ee k)) * ψ x) ^ 2) (𝓝[>] 0) (𝓝 (T i k))
  have L:=(((tendsto_finset_sum univ fun i _=>tendsto_finset_sum univ fun k _=>(B i k).2).div_const 2).add v.2).div n.2 p.ne'
  --> L : Tendsto ((fun x => (∑ c, ∑ c_1, ∫ (x_1 : Cf), (χ (x • x_1) * (fderiv ℝ ψ x_1) (Pi.single c (ee c_1)) + x * (fderiv ℝ χ (x • x_1)) (Pi.single c (ee c_1)) * ψ x_1) ^ 2) / 2 + ∫ (x_1 : Cf), χ (x • x_1) ^ 2 * (states.potential x_1 * ψ x_1 ^ 2)) / fun t => ∫ (x : Cf), χ (t • x) ^ 2 * ψ x ^ 2) (𝓝[>] 0) (𝓝 (((∑ c, ∑ c_1, T c c_1) / 2 + V) / N))
  obtain ⟨t,l,np,h⟩:=((L.eventually_lt_const l).and ((n.2.eventually_const_lt p).and (Ioo_mem_nhdsGT one_pos))).exists
  --> t : ℝ
  --> l : ((fun x => (∑ c, ∑ c_1, ∫ (x_1 : Cf), (χ (x • x_1) * (fderiv ℝ ψ x_1) (Pi.single c (ee c_1)) + x * (fderiv ℝ χ (x • x_1)) (Pi.single c (ee c_1)) * ψ x_1) ^ 2) / 2 + ∫ (x_1 : Cf), χ (x • x_1) ^ 2 * (states.potential x_1 * ψ x_1 ^ 2)) / fun t => ∫ (x : Cf), χ (t • x) ^ 2 * ψ x ^ 2) t < E
  --> np : 0 < ∫ (x : Cf), χ (t • x) ^ 2 * ψ x ^ 2;  h : 0 < t ∧ t < 1
  obtain ⟨c,hc⟩:∃c:ℝ,c^2=(∫x,χ (t•x)^2*ψ x^2)⁻¹ := ⟨_,sq_sqrt (inv_pos.2 np).le⟩
  refine ⟨fun x=>c*(χ (t•x)*ψ x),⟨by fun_prop,((cs.comp_smul h.1.ne').mul_right).mul_left,?_,?_⟩,lt_of_eq_of_lt ?_ l⟩
  --> ⊢ states.Allowed fun x => c * (χ (t • x) * ψ x)
  · obtain ⟨a1,a2,a3,a4⟩:=al
    --> a1 : (molecule 8 5 nuclei).Allowed ψ;  a2 : PureSpin 5 ψ;  a3 : HasAxialMomentum 0 ψ
    --> a4 : HasSign (fun r => !₂[r.ofLp 0, -r.ofLp 1, r.ofLp 2]) 1 ψ
    refine ⟨fun i j n e x=>?_,fun j h x=>?_,fun θ x=>?_,fun x=>?_⟩
    --> i j : Fin 8;  n : i ≠ j;  e : ↑i < 5 ↔ ↑j < 5;  x : Fin 8 → Space
    --> ⊢ (fun x => c * (χ (t • x) * ψ x)) (x ∘ ⇑(swap i j)) = -(fun x => c * (χ (t • x) * ψ x)) x
    · simp only [cp,a1 i j n e x]; /-> ⊢ c * (χ (t • x) * -ψ x) = -(c * (χ (t • x) * ψ x)) -/ ring
    --> j : Fin 8;  h : 5 ≤ ↑j;  x : Fin 8 → Space
    --> ⊢ (fun x => c * (χ (t • x) * ψ x)) x = ∑ i with ↑i < 5, (fun x => c * (χ (t • x) * ψ x)) (x ∘ ⇑(swap i j))
    · simp only [cp,←mul_sum]; /-> ⊢ c * (χ (t • x) * ψ x) = c * (χ (t • x) * ∑ i with ↑i < 5, ψ (x ∘ ⇑(swap i j))) -/ rw [←a2 j h x]
    --> θ : ℝ;  x : Fin 8 → Space
    --> ⊢ (fun x => c * (χ (t • x) * ψ x)) (rotateAboutZ θ ∘ x) + (fun x => c * (χ (t • x) * ψ x)) (rotateAboutZ (-θ) ∘ x) = 2 * cos (↑0 * θ) * (fun x => c * (χ (t • x) * ψ x)) x
    · have r (θ y) : ‖rotateAboutZ θ y‖^2=‖y‖^2 := by
        simp only [nsq]; simp [rotateAboutZ]; /-> ⊢ (cos θ * y.ofLp 0 - sin θ * y.ofLp 1) ^ 2 + (sin θ * y.ofLp 0 + cos θ * y.ofLp 1) ^ 2 = y.ofLp 0 ^ 2 + y.ofLp 1 ^ 2 -/ linear_combination (y 0^2+y 1^2)*sin_sq_add_cos_sq θ
      simp only [cg _ _ _ (r _)]; /-> ⊢ c * (χ (t • x) * ψ (rotateAboutZ θ ∘ x)) + c * (χ (t • x) * ψ (rotateAboutZ (-θ) ∘ x)) = 2 * cos (↑0 * θ) * (c * (χ (t • x) * ψ x)) -/ linear_combination c*χ (t•x)*a3 θ x
    --> x : Fin 8 → Space
    --> ⊢ (fun x => c * (χ (t • x) * ψ x)) ((fun r => !₂[r.ofLp 0, -r.ofLp 1, r.ofLp 2]) ∘ x) = 1 * (fun x => c * (χ (t • x) * ψ x)) x
    · dsimp only; rw [cg _ _ _ (fun y=>by simp only [nsq]; simp),a4 x]; /-> ⊢ c * (χ (t • x) * (1 * ψ x)) = 1 * (c * (χ (t • x) * ψ x)) -/ ring
  --> ⊢ ∫ (x : Fin 8 → Space), (fun x => c * (χ (t • x) * ψ x)) x ^ 2 = 1
  · simp only [mul_pow,integral_const_mul,hc]; /-> ⊢ (∫ (x : Cf), χ (t • x) ^ 2 * ψ x ^ 2)⁻¹ * ∫ (a : Fin 8 → Space), χ (t • a) ^ 2 * ψ a ^ 2 = 1 -/ exact inv_mul_cancel₀ np.ne'
  --> ⊢ (states.energy fun x => c * (χ (t • x) * ψ x)) = ((fun x => (∑ c, ∑ c_1, ∫ (x_1 : Cf), (χ (x • x_1) * (fderiv ℝ ψ x_1) (Pi.single c (ee c_1)) + x * (fderiv ℝ χ (x • x_1)) (Pi.single c (ee c_1)) * ψ x_1) ^ 2) / 2 + ∫ (x_1 : Cf), χ (x • x_1) ^ 2 * (states.potential x_1 * ψ x_1 ^ 2)) / fun t => ∫ (x : Cf), χ (t • x) ^ 2 * ψ x ^ 2) t
  · have D (x v) : fderiv ℝ (fun x=>c*(χ (t•x)*ψ x)) x v=c*(χ (t•x)*fderiv ℝ ψ x v+t*fderiv ℝ χ (t•x) v*ψ x) := by
      have:HasFDerivAt (fun x=>c*(χ (t•x)*ψ x)) _ x:=((((cd.differentiable (by simp)) (t•x)).hasFDerivAt.comp x ((hasFDerivAt_id (𝕜:=ℝ) x).const_smul t)).mul (d.differentiable (by simp) x).hasFDerivAt).const_mul c
      --> this : HasFDerivAt (fun x => c * (χ (t • x) * ψ x)) (c • ((χ ∘ HSMul.hSMul t) x • fderiv ℝ ψ x + ψ x • fderiv ℝ χ (t • x) ∘SL (t • ContinuousLinearMap.id ℝ Cf))) x
      rw [this.fderiv]; simp [-mul_eq_mul_left_iff]; /-> ⊢ c * (χ (t • x) * (fderiv ℝ ψ x) v) + c * (ψ x * (t * (fderiv ℝ χ (t • x)) v)) = … -/ ring
    refine (((((HI.sum univ fun i _=>HI.sum univ fun k _=>hI ((B i k).1 t h)).mul (1/2)).add (hI (v.1 t h))).mul (c^2)).cg (fun x=>?_) ?_).2
    --> x : Cf
    --> ⊢ c ^ 2 * (1 / 2 * ∑ i, ∑ i_1, (χ (t • x) * (fderiv ℝ ψ x) (Pi.single i (ee i_1)) + t * (fderiv ℝ χ (t • x)) (Pi.single i (ee i_1)) * ψ x) ^ 2 + χ (t • x) ^ 2 * (states.potential x * ψ x ^ 2)) = kinetic states.mass (fun x => c * (χ (t • x) * ψ x)) x + states.potential x * (fun x => c * (χ (t • x) * ψ x)) x ^ 2
    · simp only [kinetic,D,show ∀i,states.mass i=1 from fun _=>rfl]; rw [mul_add]; congr 1
      swap; /-> ⊢ c ^ 2 * (χ (t • x) ^ 2 * (states.potential x * ψ x ^ 2)) = states.potential x * (c * (χ (t • x) * ψ x)) ^ 2 -/ ring
      --> ⊢ c ^ 2 * (1 / 2 * …) = ∑ x_1, ∑ x_2, (c * (χ (t • x) * (fderiv ℝ ψ x) (Pi.single x_1 (EuclideanSpace.single x_2 1)) + t * (fderiv ℝ χ (t • x)) (Pi.single x_1 (EuclideanSpace.single x_2 1)) * ψ x)) ^ 2 / (2 * 1)
      simp only [mul_sum]; scr; ring
    --> ⊢ c ^ 2 * ((1 / 2 * ∑ i, ∑ i_1, ∫ (x : Cf), (χ (t • x) * (fderiv ℝ ψ x) (Pi.single i (ee i_1)) + t * (fderiv ℝ χ (t • x)) (Pi.single i (ee i_1)) * ψ x) ^ 2) + ∫ (x : Cf), χ (t • x) ^ 2 * (states.potential x * ψ x ^ 2)) = …
    · simp only [hc,Pi.div_apply]; /-> ⊢ (∫ (x : Cf), χ (t • x) ^ 2 * ψ x ^ 2)⁻¹ * … = ((∑ i, ∑ i_1, ∫ (x : Cf), (χ (t • x) * (fderiv ℝ ψ x) (Pi.single i (ee i_1)) + t * (fderiv ℝ χ (t • x)) (Pi.single i (ee i_1)) * ψ x) ^ 2) / 2 + ∫ (x : Cf), χ (t • x) ^ 2 * (states.potential x * ψ x ^ 2)) / ∫ (x : Cf), χ (t • x) ^ 2 * ψ x ^ 2 -/ ring
end
noncomputable section
open MeasureTheory Real Numerics Finset Equiv
def bf (i:ℕ) := gs (ga i) (ax (gz i))
def lc (c:ℕ→ℝ) (x:Space) := ∑i∈range ng,c i*bf i x
@[fun_prop] lemma bfd (i) : ContDiff ℝ (⊤:ℕ∞) (bf i) := by
  unfold bf gs; /-> ⊢ ContDiff ℝ ↑⊤ fun x => rexp (-‖x - ax (gz i)‖ ^ 2 / ga i) / √(π * ga i) ^ 3 -/ exact ((((contDiff_id.sub contDiff_const).norm_sq ℝ).neg.div_const _).exp).div_const _
lemma lcd (c) : ContDiff ℝ (⊤:ℕ∞) (lc c) := by unfold lc; /-> ⊢ ContDiff ℝ ↑⊤ fun x => ∑ i ∈ range ng, c i * bf i x -/ fun_prop
lemma dns (A x:Space) (k) : HasDerivAt (fun t:ℝ=>‖x+t•ee k-A‖^2) (2*(x k-A k)) 0 := …  -- left out, as it's much like another proof
lemma lcf (c x k) : fderiv ℝ (lc c) x (ee k)=∑i∈range ng,c i*(bf i x*(-2/ga i*(x k-ax (gz i) k))) := by
  refine (dline ((lcd c).differentiable (by simp)) _ _).unique (HasDerivAt.fun_sum fun i _=>HasDerivAt.const_mul _ ?_)
  --> i : ℕ;  x✝ : i ∈ range ng
  --> ⊢ HasDerivAt (fun t => bf i (x + t • ee k)) (bf i x * (-2 / ga i * (x.ofLp k - (ax (gz i)).ofLp k))) 0
  refine (((dns (ax (gz i)) x k).fun_neg.div_const (ga i)).exp.div_const _).congr_deriv ?_
  --> ⊢ rexp (-‖x + 0 • ee k - ax (gz i)‖ ^ 2 / ga i) * (-(2 * (x.ofLp k - (ax (gz i)).ofLp k)) / ga i) / √(π * ga i) ^ 3 = bf i x * …
  simp only [bf,gs,zero_smul,add_zero]; /-> ⊢ rexp (-‖x - ax (gz i)‖ ^ 2 / ga i) * … / √(π * ga i) ^ 3 = rexp (-‖x - ax (gz i)‖ ^ 2 / ga i) / √(π * ga i) ^ 3 * … -/ ring
def ip (c d:ℕ→ℝ) := ∑i∈range ng,∑j∈range ng,c i*d j*SS i j
lemma HI.s2 {X:Type} [MeasureSpace X] {f:ℕ→ℕ→X→ℝ} {a:ℕ→ℕ→ℝ} (h:∀i j,i<ng→j<ng→HI (f i j) (a i j)) : HI (fun x=>∑i∈range ng,∑j∈range ng,f i j x) (∑i∈range ng,∑j∈range ng,a i j) :=
  HI.sum _ fun i p=>HI.sum _ fun j q=>h i j (mem_range.1 p) (mem_range.1 q)
variable (hg:∀i<ng,0<ga i)
include hg
lemma pap {i j} (p:i<ng) (q:j<ng) : 0<pa i j := by have:=hg i p; have:=hg j q; unfold pa; /-> this✝ : 0 < ga i;  this : 0 < ga j  ⊢ 0 < ga i * ga j / (ga i + ga j) -/ positivity
lemma bfm {i j} (p:i<ng) (q:j<ng) (x) : bf i x*bf j x=SS i j*gs (pa i j) (ax (pz i j)) x := by
  rw [bf,bf,gmul (hg i p) (hg j q)]; congr 1
  --> ⊢ gs (ga i + ga j) (ax (gz j)) (ax (gz i)) = SS i j
  · rw [gs,axd,SS]
  --> ⊢ gs (ga i * ga j / (ga i + ga j)) (ctr (ga i) (ga j) (ax (gz i)) (ax (gz j))) x = gs (pa i j) (ax (pz i j)) x
  · congr 1; ext k; fin_cases k <;> simp [ctr,ax,pz]; /-> ⊢ ga j / (ga i + ga j) * gz i + ga i / (ga i + ga j) * gz j = (ga j * gz i + ga i * gz j) / (ga i + ga j) -/ ring
lemma lcm2 (c d x) : lc c x*lc d x=∑i∈range ng,∑j∈range ng,c i*d j*SS i j*gs (pa i j) (ax (pz i j)) x := by
  rw [lc,lc,sum_mul_sum]; refine sum_congr rfl fun i p=>sum_congr rfl fun j q=>?_
  --> i : ℕ;  p : i ∈ range ng;  j : ℕ;  q : j ∈ range ng
  --> ⊢ c i * bf i x * (d j * bf j x) = c i * d j * SS i j * gs (pa i j) (ax (pz i j)) x
  linear_combination c i*d j*bfm hg (mem_range.1 p) (mem_range.1 q) x
lemma ipi (c d) : HI (fun x=>lc c x*lc d x) (ip c d) := by
  simp only [lcm2 hg]; /-> ⊢ HI (fun x => ∑ i ∈ range ng, ∑ j ∈ range ng, c i * d j * SS i j * gs (pa i j) (ax (pz i j)) x) (ip c d) -/ exact HI.s2 fun i j p q=>by simpa using (gsi (pap hg p q) _).mul (c i*d j*SS i j)
lemma orth (hn:∀a<5,0<NN a) (a b:Fin 8) (e:a.val/5=b.val/5) : HI (fun x=>lc (C2 a) x*lc (C2 b) x) (if a=b then 1 else 0) := by
  have sy (c d) : ip c d=ip d c := by rw [←(ipi hg c d).2,←(ipi hg d c).2]; /-> ⊢ ∫ (x : Space), (fun x => lc c x * lc d x) x = ∫ (x : Space), (fun x => lc d x * lc c x) x -/ simp only [mul_comm]
  have nn (a) : ip (C1 a) (C1 a)=NN a := rfl
  have o (a) : a<5→∀b<a,ip (C1 a) (C1 b)=0 := by
    induction a using Nat.strong_induction_on with | _ a ih =>
    --> ih : ∀ m < a, m < 5 → ∀ b < m, ip (C1 m) (C1 b) = 0
    intro h b l
    --> e : ↑a✝ / 5 = ↑b✝ / 5;  h : a < 5;  b : ℕ;  l : b < a
    have r (p) : C1 a p=C0 a p-∑k∈range a,ip (C0 a) (C1 k)/NN k*C1 k p := by rw [C1]; /-> ⊢ C0 a p - ∑ b ∈ range a, ((∑ i ∈ range ng, ∑ j ∈ range ng, C0 a i * C1 b j * SS i j) / ∑ i ∈ range ng, ∑ j ∈ range ng, C1 b i * C1 b j * SS i j) * C1 b p = … -/ rfl
    have s (t:ℕ→ℝ) (d) : ip (fun p=>C0 a p-∑k∈range a,t k*C1 k p) d=ip (C0 a) d-∑k∈range a,t k*ip (C1 k) d := by
      simp only [ip,sub_mul,sum_sub_distrib,sum_mul,mul_sum]; congr 1
      --> ⊢ ∑ x ∈ range ng, ∑ x_1 ∈ range ng, ∑ i ∈ range a, t i * C1 i x * d x_1 * SS x x_1 = ∑ k ∈ range a, ∑ x ∈ range ng, ∑ i ∈ range ng, t k * (C1 k x * d i * SS x i)
      rw [sum_comm (s:=range a)]; refine Finset.sum_congr rfl fun _ _=>?_; rw [sum_comm (s:=range a)]; /-> x✝ : x✝¹ ∈ range ng  ⊢ ∑ x ∈ range ng, ∑ i ∈ range a, t i * C1 i x✝¹ * d x * SS x✝¹ x = ∑ y ∈ range ng, ∑ x ∈ range a, t x * (C1 x x✝¹ * d y * SS x✝¹ y) -/ scr
    rw [funext r,s,sum_eq_single_of_mem b (mem_range.2 l),nn,div_mul_cancel₀ _ (hn b (by omega)).ne',sub_self]
    --> ⊢ ∀ b_1 ∈ range a, b_1 ≠ b → ip (C0 a) (C1 b_1) / NN b_1 * ip (C1 b_1) (C1 b) = 0
    intro k m n; rw [mem_range] at m
    --> k : ℕ;  m : k < a;  n : k ≠ b  ⊢ ip (C0 a) (C1 k) / NN k * ip (C1 k) (C1 b) = 0
    rcases n.lt_or_gt with n|n
    --> n : k < b
    · rw [sy (C1 k),ih b l (by omega) k n,mul_zero]
    --> n : b < k
    · rw [ih k m (by omega) b n,mul_zero]
  refine (ipi hg _ _).cg (fun _=>rfl) ?_
  --> ⊢ ip (C2 ↑a) (C2 ↑b) = if a = b then 1 else 0
  have:ip (C2 a) (C2 b)=ip (C1 (a.val%5)) (C1 (b.val%5))/(√(NN (a.val%5))*√(NN (b.val%5))) := by simp only [ip,C2,sum_div]; /-> ⊢ ∑ i ∈ range ng, ∑ j ∈ range ng, C1 (↑a % 5) i / √(NN (↑a % 5)) * (C1 (↑b % 5) j / √(NN (↑b % 5))) * SS i j = ∑ x ∈ range ng, ∑ i ∈ range ng, C1 (↑a % 5) x * C1 (↑b % 5) i * SS x i / (√(NN (↑a % 5)) * √(NN (↑b % 5))) -/ scr
  rw [this]; split_ifs with h
  --> h : a = b  ⊢ ip (C1 (↑a % 5)) (C1 (↑b % 5)) / (√(NN (↑a % 5)) * √(NN (↑b % 5))) = 1
  · have p:=hn (b.val%5) (by omega); /-> p : 0 < NN (↑b % 5) -/ rw [h,nn,mul_self_sqrt p.le,div_self p.ne']
  --> h : ¬a = b  ⊢ ip (C1 (↑a % 5)) (C1 (↑b % 5)) / (√(NN (↑a % 5)) * √(NN (↑b % 5))) = 0
  · rcases (by omega:a.val%5<b.val%5∨b.val%5<a.val%5) with l|l
    --> l : ↑a % 5 < ↑b % 5
    rw [sy,o _ (by omega) _ l,zero_div]; /-> l : ↑b % 5 < ↑a % 5 -/ rw [o _ (by omega) _ l,zero_div]
lemma eri (a b c d) : HI (fun p:Space×Space=>(lc (C2 a) p.1*lc (C2 b) p.1)*(lc (C2 c) p.2*lc (C2 d) p.2)*(1/‖p.1-p.2‖)) (ERI a b c d) := by
  simp only [lcm2 hg]; simp only [sum_mul]; refine HI.s2 fun i j p q=>?_
  --> i j : ℕ;  p : i < ng;  q : j < ng
  --> ⊢ HI (fun p => (C2 a i * C2 b j * SS i j * gs (pa i j) (ax (pz i j)) p.1 * ∑ i ∈ range ng, ∑ j ∈ range ng, C2 c i * C2 d j * SS i j * gs (pa i j) (ax (pz i j)) p.2) * (1 / ‖p.1 - p.2‖)) (∑ k ∈ range ng, ∑ l ∈ range ng, DD a b i j * DD c d k l * GG i j k l)
  simp only [mul_sum,sum_mul]; refine HI.s2 fun k l r s=>?_
  --> k l : ℕ;  r : k < ng;  s : l < ng
  --> ⊢ HI (fun p => … * (C2 c k * C2 d l * SS k l * gs (pa k l) (ax (pz k l)) p.2) * (1 / ‖p.1 - p.2‖)) (DD a b i j * DD c d k l * GG i j k l)
  refine ((gE (pap hg p q) (pap hg r s) (ax (pz i j)) (ax (pz k l))).mul (DD a b i j*DD c d k l)).cg (fun x=>?_) ?_
  --> x : Space × Space
  --> ⊢ DD a b i j * DD c d k l * (gs (pa i j) (ax (pz i j)) x.1 * (gs (pa k l) (ax (pz k l)) x.2 * (1 / ‖x.2 - x.1‖))) = C2 a i * C2 b j * SS i j * gs (pa i j) (ax (pz i j)) x.1 * (C2 c k * C2 d l * SS k l * gs (pa k l) (ax (pz k l)) x.2) * (1 / ‖x.1 - x.2‖)
  · rw [norm_sub_rev]; unfold DD; /-> ⊢ C2 a i * C2 b j * SS i j * (C2 c k * C2 d l * SS k l) * (gs (pa i j) (ax (pz i j)) x.1 * (gs (pa k l) (ax (pz k l)) x.2 * (1 / ‖x.1 - x.2‖))) = … -/ ring
  --> ⊢ DD a b i j * DD c d k l * Kg (pa i j + pa k l) (ax (pz k l)) (ax (pz i j)) = DD a b i j * DD c d k l * GG i j k l
  · rw [(Kpos (add_pos (pap hg p q) (pap hg r s)) _ _).2,axd,GG]
lemma upper (hn:∀a<5,0<NN a) {E} (l:EU<E) : ∃u,states.IsState u∧states.energy u<E := by
  let φ (a:Fin 8) := lc (C2 a)
  have o:=orth hg hn
  --> o : ∀ (a b : Fin 8), ↑a / 5 = ↑b / 5 → HI (fun x => lc (C2 ↑a) x * lc (C2 ↑b) x) (if a = b then 1 else 0)
  have d (a) : ContDiff ℝ (⊤:ℕ∞) (φ a) := lcd _
  have n:=sc1 (φ:=φ) o 0 φ (fun _=>1) (fun a b=>∫x,φ a x*φ b x) (fun a b=>by simpa using hI (ipi hg (C2 a) (C2 b)).1)
  --> n : HI (fun x => (Dt fun a k => if k = 0 then φ a (x k) else φ a (x k)) ^ 2 * 1) (∑ p, ∫ (x : Space), φ (↑p 0) x * φ (↑p 0) x)
  have n1 (a) : ∫x,φ a x*φ a x=1 := by simpa using (o a a rfl).2
  have v (z:ℝ) (i):=sc1 (φ:=φ) o i φ (fun x=>1/‖x-ax z‖) (fun a b=>∑i∈range ng,∑j∈range ng,DD a b i j*KK (pa i j) ((pz i j-z)^2)) (fun a b=>by
    --> z : ℝ;  i a b : Fin 8
    --> ⊢ HI (fun x => φ a x * φ b x * (1 / ‖x - ax z‖)) (∑ i ∈ range ng, ∑ j ∈ range ng, DD (↑a) (↑b) i j * KK (pa i j) ((pz i j - z) ^ 2))
    simp only [φ,lcm2 hg,sum_mul]; refine HI.s2 fun i j p q=>?_
    --> i j : ℕ;  p : i < ng;  q : j < ng
    --> ⊢ HI (fun x => C2 (↑a) i * C2 (↑b) j * SS i j * gs (pa i j) (ax (pz i j)) x * (1 / ‖x - ax z‖)) (DD (↑a) (↑b) i j * KK (pa i j) ((pz i j - z) ^ 2))
    exact ((gC (pap hg p q) (ax (pz i j)) (ax z)).mul (DD a b i j)).cg (fun x=>by unfold DD; ring) (by rw [(Kpos (pap hg p q) _ _).2,axd]))
  --> v : ∀ (z : ℝ) (i : Fin 8), HI (fun x => (Dt fun a k => if k = i then φ a (x k) else φ a (x k)) ^ 2 * (1 / ‖x i - ax z‖)) (∑ p, ∑ i_1 ∈ range ng, ∑ j ∈ range ng, DD (↑(↑p i)) (↑(↑p i)) i_1 j * KK (pa i_1 j) ((pz i_1 j - z) ^ 2))
  let M (k:Fin 3) (a b:Fin 8) := ∑i∈range ng,∑j∈range ng,DD a b i j*(4/ga i/ga j)*(pa i j/2+(ax (pz i j) k-ax (gz i) k)*(ax (pz i j) k-ax (gz j) k))
  have t (i k):=sc1 (φ:=φ) o i (fun a x=>fderiv ℝ (φ a) x (ee k)) (fun _=>1) (M k) (fun a b=>by
    --> i : Fin 8;  k : Fin 3;  a b : Fin 8
    --> ⊢ HI (fun x => (fderiv ℝ (φ a) x) (ee k) * (fderiv ℝ (φ b) x) (ee k) * 1) (M k a b)
    simp only [φ,lcf,mul_one,sum_mul_sum]; refine HI.s2 fun i j p q=>?_
    --> i j : ℕ;  p : i < ng;  q : j < ng
    --> ⊢ HI (fun x => C2 (↑a) i * (bf i x * (-2 / ga i * (x.ofLp k - (ax (gz i)).ofLp k))) * (C2 (↑b) j * (bf j x * (-2 / ga j * (x.ofLp k - (ax (gz j)).ofLp k))))) (DD (↑a) (↑b) i j * (4 / ga i / ga j) * (pa i j / 2 + ((ax (pz i j)).ofLp k - (ax (gz i)).ofLp k) * ((ax (pz i j)).ofLp k - (ax (gz j)).ofLp k)))
    refine ((gsm (pap hg p q) _ _ _ _).mul _).cg (fun x=>?_) rfl
    --> x : Space
    --> ⊢ … * (gs (pa i j) (ax (pz i j)) x * ((x.ofLp k - (ax (gz i)).ofLp k) * (x.ofLp k - (ax (gz j)).ofLp k))) = C2 (↑a) i * (bf i x * (-2 / ga i * (x.ofLp k - (ax (gz i)).ofLp k))) * (C2 (↑b) j * (bf j x * (-2 / ga j * (x.ofLp k - (ax (gz j)).ofLp k))))
    unfold DD; /-> ⊢ C2 (↑a) i * C2 (↑b) j * SS i j * (4 / ga i / ga j) * … = … -/ linear_combination -C2 a i*C2 b j*(4/ga i/ga j)*(x k-ax (gz i) k)*(x k-ax (gz j) k)*bfm hg p q x)
  --> t : ∀ (i : Fin 8) (k : Fin 3), HI (fun x => (Dt fun a k_1 => if k_1 = i then (fderiv ℝ (φ a) (x k_1)) (ee k) else φ a (x k_1)) ^ 2 * 1) (∑ p, M k (↑p i) (↑p i))
  have m (a) : ∑k,M k a a=TT a := by
    unfold M TT; rw [sum_comm]; refine sum_congr rfl fun i p=>?_; rw [sum_comm]; refine sum_congr rfl fun j q=>?_
    --> i : ℕ;  p : i ∈ range ng;  j : ℕ;  q : j ∈ range ng
    --> ⊢ ∑ x, DD (↑a) (↑a) i j * (4 / ga i / ga j) * (pa i j / 2 + ((ax (pz i j)).ofLp x - (ax (gz i)).ofLp x) * ((ax (pz i j)).ofLp x - (ax (gz j)).ofLp x)) = DD (↑a) (↑a) i j * (6 / (ga i + ga j) - 4 * (gz i - gz j) ^ 2 / (ga i + ga j) ^ 2)
    have:=hg i (mem_range.1 p); have:=hg j (mem_range.1 q)
    --> this✝ : 0 < ga i;  this : 0 < ga j
    simp [Fin.sum_univ_three,ax,pa,pz]; field_simp; /-> ⊢ DD (↑a) (↑a) i j * 4 * (ga i * ga j * (ga i + ga j) * (1 + 1) + (ga i * ga j * (ga i + ga j) + 2 * (ga j * gz i + ga i * gz j - (ga i + ga j) * gz i) * (ga j * gz i + ga i * gz j - (ga i + ga j) * gz j))) = DD (↑a) (↑a) i j * ga i * ga j * 2 * ((ga i + ga j) * 6 - 4 * (gz i - gz j) ^ 2) -/ ring
  have S (f:Fin 8→ℝ) : ∑i,∑p:Gp,f (p.1 i)=NG*∑i,f i := by rw [sum_comm]; /-> ⊢ ∑ y, ∑ x, f (↑y x) = NG * ∑ i, f i -/ simp only [Equiv.sum_comp,sum_const,card_univ,nsmul_eq_mul,NG]
  have S2:∑i,∑j,∑p:Gp,ex2 (p.1 i) (p.1 j)=NG*∑i:Fin 8,∑j:Fin 8,ex2 i j := by
    rw [←S]; refine sum_congr rfl fun i _=>?_; rw [sum_comm]; /-> i : Fin 8;  x✝ : i ∈ univ  ⊢ ∑ y, ∑ x, ex2 ↑(↑y i) ↑(↑y x) = ∑ p, ∑ j, ex2 ↑(↑p i) ↑j -/ exact sum_congr rfl fun p _=>Equiv.sum_comp p.1 fun j=>ex2 (p.1 i) j
  have S3:∑i,∑k,∑p:Gp,M k (p.1 i) (p.1 i)=NG*∑i:Fin 8,TT i := by rw [←S]; sc; rw [sum_comm]; /-> x✝¹ : Fin 8;  x✝ : x✝¹ ∈ univ  ⊢ ∑ y, ∑ x, M x (↑y x✝¹) (↑y x✝¹) = ∑ p, TT ↑(↑p x✝¹) -/ simp only [m]
  simp only [ite_self,mul_one,n1,sum_const,card_univ,nsmul_eq_mul] at n v
  --> n : HI (fun x => (Dt fun a k => φ a (x k)) ^ 2) ↑(Fintype.card ↥Gp)
  --> v : ∀ (z : ℝ) (i : Fin 8), HI (fun x => (Dt fun a k => φ a (x k)) ^ 2 * (1 / ‖x i - ax z‖)) …
  have V (z):=(HI.sum univ fun i _=>v z i).cg (fun _=>rfl) (S fun a=>VV a z)
  --> V : ∀ (z : ℝ), HI (fun x => ∑ i, (Dt fun a k => φ a (x k)) ^ 2 * (1 / ‖x i - ax z‖)) (NG * ∑ i, VV (↑i) z)
  have W:=(HI.sum univ fun i _=>HI.sum univ fun j _=>sc2 (φ:=φ) o (fun a b c d=>eri hg a b c d) i j).cg (fun _=>rfl) S2
  --> W : HI (fun x => ∑ i, ∑ i_1, (Dt fun a k => φ a (x k)) ^ 2 * (1 / ‖x i - x i_1‖)) (NG * ∑ i, ∑ j, ex2 ↑i ↑j)
  refine cutoff _ (Dtd d) ?_ NG0 n (((((W.mul (1/2)).sub ((V (-0.639)).mul 7)).sub ((V 2.235).mul 2)).add (n.mul (14/2.874))).cg (fun x=>?_) rfl) (fun i k=>(t i k).cg (fun x=>by rw [Dtf d,mul_one]) rfl) (lt_of_eq_of_lt ?_ l)
  --> ⊢ states.Allowed fun x => Dt fun a k => φ a (x k)
  · have inv (g:Space→Space) (h:∀y z,‖g y-ax z‖^2=‖y-ax z‖^2) (a y) : φ a (g y)=φ a y := by simp only [φ,lc,bf,gs,h]
    refine ⟨fun i j n e x=>?_,fun j h x=>?_,fun θ x=>?_,fun x=>?_⟩
    --> i j : Fin 8;  n : i ≠ j;  e : ↑i < 5 ↔ ↑j < 5;  x : Fin 8 → Space
    --> ⊢ (fun x => Dt fun a k => φ a (x k)) (x ∘ ⇑(swap i j)) = -(fun x => Dt fun a k => φ a (x k)) x
    · simpa [sns n] using Dtp (fun a k=>φ a (x k)) ⟨swap i j,swm.2 (by omega)⟩
    --> j : Fin 8;  h : 5 ≤ ↑j;  x : Fin 8 → Space
    --> ⊢ (fun x => Dt fun a k => φ a (x k)) x = ∑ i with ↑i < 5, (fun x => Dt fun a k => φ a (x k)) (x ∘ ⇑(swap i j))
    · exact fock (fun a k=>φ a (x k)) (fun a=>⟨⟨a.val%5,by omega⟩,Nat.mod_lt _ (by norm_num),by simp [φ,lc,C2]⟩) j h
    --> θ : ℝ;  x : Fin 8 → Space
    --> ⊢ (fun x => Dt fun a k => φ a (x k)) (rotateAboutZ θ ∘ x) + (fun x => Dt fun a k => φ a (x k)) (rotateAboutZ (-θ) ∘ x) = 2 * cos (↑0 * θ) * (fun x => Dt fun a k => φ a (x k)) x
    · have r (θ):=inv (rotateAboutZ θ) fun y z=>by
        --> y : Space;  z : ℝ  ⊢ ‖rotateAboutZ θ y - ax z‖ ^ 2 = ‖y - ax z‖ ^ 2
        simp only [nsq]; simp [rotateAboutZ,ax]; linear_combination (y 0^2+y 1^2)*sin_sq_add_cos_sq θ
      --> r : ∀ (θ : ℝ) (a : Fin 8) (y : Space), φ a (rotateAboutZ θ y) = φ a y
      simp [r,two_mul]
    --> x : Fin 8 → Space
    --> ⊢ (fun x => Dt fun a k => φ a (x k)) ((fun r => !₂[r.ofLp 0, -r.ofLp 1, r.ofLp 2]) ∘ x) = 1 * (fun x => Dt fun a k => φ a (x k)) x
    · have r:=inv (fun r=>!₂[r 0,-r 1,r 2]) fun y z=>by simp only [nsq]; /-> y : Space;  z : ℝ  ⊢ (!₂[y.ofLp 0, -y.ofLp 1, y.ofLp 2] - ax z).ofLp 0 ^ 2 + (!₂[y.ofLp 0, -y.ofLp 1, y.ofLp 2] - ax z).ofLp 1 ^ 2 + (!₂[y.ofLp 0, -y.ofLp 1, y.ofLp 2] - ax z).ofLp 2 ^ 2 = (y - ax z).ofLp 0 ^ 2 + (y - ax z).ofLp 1 ^ 2 + (y - ax z).ofLp 2 ^ 2 -/ simp [ax]
      --> r : ∀ (a : Fin 8) (y : Space), φ a !₂[y.ofLp 0, -y.ofLp 1, y.ofLp 2] = φ a y
      simp only [Function.comp,r,one_mul]
  --> x : Cf
  --> ⊢ 1 / 2 * ∑ i, ∑ i_1, (Dt fun a k => φ a (x k)) ^ 2 * (1 / ‖x i - x i_1‖) - 7 * ∑ i, (Dt fun a k => φ a (x k)) ^ 2 * (1 / ‖x i - ax (-0.639)‖) - 2 * ∑ i, (Dt fun a k => φ a (x k)) ^ 2 * (1 / ‖x i - ax 2.235‖) + 14 / 2.874 * (Dt fun a k => φ a (x k)) ^ 2 = states.potential x * (Dt fun a k => φ a (x k)) ^ 2
  · simp only [pot,sum_add_distrib,←mul_sum]; /-> ⊢ 1 / 2 * ((Dt fun a k => φ a (x k)) ^ 2 * ∑ i, ∑ i_1, 1 / ‖x i - x i_1‖) - 7 * ((Dt fun a k => φ a (x k)) ^ 2 * ∑ i, 1 / ‖x i - ax (-0.639)‖) - 2 * ((Dt fun a k => φ a (x k)) ^ 2 * ∑ i, 1 / ‖x i - ax 2.235‖) + … = ((∑ i, ∑ j, 1 / ‖x i - x j‖) / 2 - (7 * ∑ i, 1 / ‖x i - ax (-0.639)‖ + 2 * ∑ i, 1 / ‖x i - ax 2.235‖) + 14 / 2.874) * (Dt fun a k => φ a (x k)) ^ 2 -/ ring
  --> ⊢ ((∑ i, ∑ k, ∑ p, M k (↑p i) (↑p i)) / 2 + (1 / 2 * (NG * ∑ i, ∑ j, ex2 ↑i ↑j) - 7 * (NG * ∑ i, VV (↑i) (-0.639)) - 2 * (NG * ∑ i, VV (↑i) 2.235) + 14 / 2.874 * ↑(Fintype.card ↥Gp))) / NG = EU
  · rw [S3,div_eq_iff NG0.ne',EU]; simp only [sum_sub_distrib,←mul_sum,←sum_div,sum_range,ex2,NG]; ring
end
noncomputable section
open MeasureTheory Real Set
macro "ii" : tactic => `(tactic| exact Continuous.intervalIntegrable (by fun_prop) _ _)
lemma npp : -π<π := by linarith [pi_pos]
lemma wirt {f g:ℝ→ℝ} (d:∀x,HasDerivAt f (g x) x) (c:Continuous g) (p:f π=f (-π)) (z:∫x in -π..π,f x=0) : ∫x in -π..π,f x^2≤∫x in -π..π,g x^2 := …  -- left out, as it's proved elsewhere
lemma node {f g:ℝ→ℝ} (d:∀x,HasDerivAt f (g x) x) (c:Continuous g) (z:f (π/2)=0) : 0≤∫t in 0..π,sin t*(g t^2-2*f t^2) := …  -- left out, as it's proved elsewhere
class Nice {X:Type} [MetricSpace X] [MeasurableSpace X] (μ:Measure X) : Prop extends IsFiniteMeasure μ where
  k : ∃K,IsCompact K∧∀ᵐx∂μ,x∈K
section
variable {X:Type} [MetricSpace X] [MeasurableSpace X] [BorelSpace X] [SecondCountableTopology X] {μ:Measure X} [Nice μ]
lemma nint {f:X→ℝ} (c:Continuous f) : Integrable f μ := by
  obtain ⟨K,k,h⟩:=Nice.k (μ:=μ); rw [←Measure.restrict_eq_self_of_ae_mem h]; /-> K : Set X;  k : IsCompact K;  h : ∀ᵐ (x : X) ∂μ, x ∈ K  ⊢ Integrable f (μ.restrict K) -/ exact c.continuousOn.integrableOn_compact k
lemma ncont (μ:Measure X) [Nice μ] {f:ℝ→X→ℝ} (c:Continuous fun p:ℝ×X=>f p.1 p.2) : Continuous fun t=>∫x,f t x∂μ := by
  obtain ⟨K,k,h⟩:=Nice.k (μ:=μ); rw [←Measure.restrict_eq_self_of_ae_mem h]; /-> K : Set X;  k : IsCompact K;  h : ∀ᵐ (x : X) ∂μ, x ∈ K  ⊢ Continuous fun t => ∫ (x : X) in K, f t x ∂μ -/ exact continuous_parametric_integral_of_continuous c k
macro "ni" : tactic => `(tactic| exact nint (by fun_prop))
lemma nder (μ:Measure X) [Nice μ] {f g:ℝ→X→ℝ} (d:∀t x,HasDerivAt (f · x) (g t x) t) (c:Continuous fun p:ℝ×X=>f p.1 p.2) (e:Continuous fun p:ℝ×X=>g p.1 p.2) (t) : HasDerivAt (fun t=>∫x,f t x∂μ) (∫x,g t x∂μ) t := by
  obtain ⟨K,k,h⟩:=Nice.k (μ:=μ)
  --> K : Set X;  k : IsCompact K;  h : ∀ᵐ (x : X) ∂μ, x ∈ K
  obtain ⟨C,b⟩:=((isCompact_closedBall t 1).prod k).exists_bound_of_continuousOn e.continuousOn
  --> C : ℝ;  b : ∀ x ∈ Metric.closedBall t 1 ×ˢ K, ‖g x.1 x.2‖ ≤ C
  have i (t) : Integrable (f t) μ := nint (c.comp (Continuous.prodMk_right t))
  exact (hasDerivAt_integral_of_dominated_loc_of_deriv_le (F':=g) (bound:=fun _=>C) (Metric.closedBall_mem_nhds t one_pos) (.of_forall fun t=>(i t).1) (i t) (e.comp (Continuous.prodMk_right t)).aestronglyMeasurable (h.mono fun x m s l=>b (s,x) ⟨l,m⟩) (integrable_const _) (.of_forall fun x s _=>d s x)).2
lemma nvar (μ:Measure X) [Nice μ] [IsProbabilityMeasure μ] (f:X→ℝ) (c:Continuous f) (a:ℝ) : ∫x,(f x-a)^2∂μ=(∫x,f x^2∂μ)-2*(∫x,f x∂μ)*a+a^2 := by
  simp only [sub_sq]; rw [integral_add (by ni) (by ni),integral_sub (by ni) (by ni),integral_mul_const,integral_const_mul]; /-> ⊢ ∫ (a : X), f a ^ 2 ∂μ - (2 * ∫ (a : X), f a ∂μ) * a + ∫ (a_1 : X), a ^ 2 ∂μ = … -/ simp
end
instance (a b:ℝ) : Nice (volume.restrict (Ioc a b)) where
  k := ⟨Icc a b,isCompact_Icc,(ae_restrict_mem measurableSet_Ioc).mono fun _ h=>Ioc_subset_Icc_self h⟩
def mf : Measure ℝ := ENNReal.ofReal (2*π)⁻¹•volume.restrict (Ioc (-π) π)
def mth : Measure ℝ := (volume.restrict (Ioc 0 π)).withDensity fun t=>ENNReal.ofReal (sin t/2)
lemma mfi (f:ℝ→ℝ) : ∫x,f x∂mf=(2*π)⁻¹*∫x in -π..π,f x := by
  rw [mf,integral_smul_measure,ENNReal.toReal_ofReal (by positivity),intervalIntegral.integral_of_le npp.le]; /-> ⊢ (2 * π)⁻¹ • ∫ (x : ℝ) in Ioc (-π) π, f x ∂volume = (2 * π)⁻¹ * ∫ (x : ℝ) in Ioc (-π) π, f x ∂volume -/ rfl
lemma mti (f:ℝ→ℝ) : ∫x,f x∂mth=(∫x in 0..π,sin x*f x)/2 := by
  rw [mth,integral_withDensity_eq_integral_toReal_smul (by fun_prop) (by simp),intervalIntegral.integral_of_le pi_pos.le,←integral_div]
  --> ⊢ ∫ (x : ℝ) in Ioc 0 π, (ENNReal.ofReal (sin x / 2)).toReal • f x ∂volume = ∫ (a : ℝ) in Ioc 0 π, sin a * f a / 2 ∂volume
  refine setIntegral_congr_fun measurableSet_Ioc fun t h=>?_
  --> t : ℝ;  h : t ∈ Ioc 0 π  ⊢ (ENNReal.ofReal (sin t / 2)).toReal • f t = sin t * f t / 2
  have:=sin_nonneg_of_nonneg_of_le_pi h.1.le h.2
  --> this : 0 ≤ sin t
  rw [ENNReal.toReal_ofReal (by positivity),smul_eq_mul]; /-> ⊢ sin t / 2 * f t = sin t * f t / 2 -/ ring
lemma prb {μ:Measure ℝ} (h:∫_,(1:ℝ)∂μ=1) : IsProbabilityMeasure μ := ⟨by simpa [Measure.real,ENNReal.toReal_eq_one_iff] using h⟩
instance : IsProbabilityMeasure mf := prb (by rw [mfi]; simp; field_simp; ring)
instance : IsProbabilityMeasure mth := prb (by rw [mti]; simp)
instance : Nice mf where
  k := (Nice.k (μ:=volume.restrict (Ioc (-π) π))).imp fun _ h=>⟨h.1,Measure.ae_smul_measure h.2 _⟩
instance : Nice mth where
  k := (Nice.k (μ:=volume.restrict (Ioc 0 π))).imp fun _ h=>⟨h.1,(withDensity_absolutelyContinuous _ _).ae_le h.2⟩
abbrev ms := mth.prod mf
instance : Nice ms where
  k := by
    --> ⊢ ∃ K, IsCompact K ∧ ∀ᵐ (x : ℝ × ℝ) ∂ms, x ∈ K
    obtain ⟨K,k,h⟩:=Nice.k (μ:=mth); obtain ⟨L,l,g⟩:=Nice.k (μ:=mf)
    --> K : Set ℝ;  k : IsCompact K;  h : ∀ᵐ (x : ℝ) ∂mth, x ∈ K;  L : Set ℝ;  l : IsCompact L
    --> g : ∀ᵐ (x : ℝ) ∂mf, x ∈ L
    exact ⟨_,k.prod l,(Measure.quasiMeasurePreserving_fst.ae h).and (Measure.quasiMeasurePreserving_snd.ae g)⟩
lemma poin (w g h:ℝ×ℝ→ℝ) (cw:Continuous w) (cg:Continuous g) (ch:Continuous h) (d:∀t p,HasDerivAt (fun t=>w (t,p)) (g (t,p)) t)
    (e:∀t p,HasDerivAt (fun p=>w (t,p)) (sin t*h (t,p)) p) (per:∀t,w (t,π)=w (t,-π)) : 2*((∫x,w x^2∂ms)-(∫x,w x∂ms)^2)≤∫x,g x^2+h x^2∂ms := by
  let m (t) := ∫p,w (t,p)∂mf
  let n (t) := ∫p,g (t,p)∂mf
  have cm:Continuous m := ncont mf cw
  have cn:Continuous n := ncont mf cg
  have dm:∀t,HasDerivAt m (n t) t := nder mf d cw cg
  have em (t) : ∫p,w (t,p)∂mf=m t := rfl
  have en (t) : ∫p,g (t,p)∂mf=n t := rfl
  clear_value m n
  have N:=node (fun t=>(dm t).sub_const (m (π/2))) cn (sub_self _)
  --> N : 0 ≤ ∫ (t : ℝ) in 0..π, sin t * (n t ^ 2 - 2 * (m t - m (π / 2)) ^ 2)
  let A (t) := ∫p,(w (t,p)-m t)^2∂mf
  let B (t) := ∫p,2*(w (t,p)-m t)*(g (t,p)-n t)∂mf
  have dA:∀t,HasDerivAt A (B t) t := nder mf (fun t p=>(((d t p).fun_sub (dm t)).fun_pow 2).congr_deriv (by simp)) (by fun_prop) (by fun_prop)
  have A0 (t) : 0≤A t := integral_nonneg fun _=>sq_nonneg _
  have W (t) : A t≤ sin t^2*∫p,h (t,p)^2∂mf := by
    rw [←integral_const_mul]; simp only [A,mfi,←mul_pow]
    --> ⊢ (2 * π)⁻¹ * ∫ (x : ℝ) in -π..π, (w (t, x) - m t) ^ 2 ≤ (2 * π)⁻¹ * ∫ (a : ℝ) in -π..π, (sin t * h (t, a)) ^ 2
    refine mul_le_mul_of_nonneg_left (wirt (fun p=>(e t p).sub_const _) (by fun_prop) (by rw [per]) ?_) (by positivity)
    --> ⊢ ∫ (x : ℝ) in -π..π, w (t, x) - m t = 0
    have:∫p,w (t,p)-m t∂mf=0 := by rw [integral_sub (by ni) (by ni)]; /-> ⊢ ∫ (a : ℝ), w (t, a) ∂mf - ∫ (a : ℝ), m t ∂mf = 0 -/ simp [em]
    rw [mfi] at this; /-> this : (2 * π)⁻¹ * ∫ (x : ℝ) in -π..π, w (t, x) - m t = 0 -/ exact (mul_eq_zero.1 this).resolve_left (by positivity)
  let Z (t) := ∫p,g (t,p)^2+h (t,p)^2-2*(w (t,p)-m (π/2))^2∂mf
  have cZ:Continuous Z := ncont mf (by fun_prop)
  have D (t):=(hasDerivAt_cos t).fun_mul (dA t)
  --> D : ∀ (t : ℝ), HasDerivAt (fun i => cos i * A i) (-sin t * A t + cos t * B t) t
  have I:=intervalIntegral.sub_le_integral_of_hasDeriv_right_of_le (φ:=fun t=>sin t*Z t-sin t*(n t^2-2*(m t-m (π/2))^2)) pi_pos.le (fun t _=>(D t).continuousAt.continuousWithinAt) (fun t _=>(D t).hasDerivWithinAt) (Continuous.integrableOn_Icc (by fun_prop)) (fun t k=>by
    --> t : ℝ;  k : t ∈ Ioo 0 π
    --> ⊢ -sin t * A t + cos t * B t ≤ sin t * Z t - sin t * (n t ^ 2 - 2 * (m t - m (π / 2)) ^ 2)
    have s:=sin_pos_of_mem_Ioo k
    --> s : 0 < sin t
    have q:∫p,sin t*cos t*(2*(w (t,p)-m t)*(g (t,p)-n t))∂mf≤∫p,sin t^2*(g (t,p)-n t)^2+cos t^2*(w (t,p)-m t)^2∂mf := integral_mono (by ni) (by ni) fun p=>by
      --> p : ℝ
      --> ⊢ sin t * cos t * (2 * (w (t, p) - m t) * (g (t, p) - n t)) ≤ sin t ^ 2 * (g (t, p) - n t) ^ 2 + cos t ^ 2 * (w (t, p) - m t) ^ 2
      dsimp only; linarith [sq_nonneg (sin t*(g (t,p)-n t)-cos t*(w (t,p)-m t))]
    rw [integral_add (by ni) (by ni),integral_const_mul,integral_const_mul,integral_const_mul,cos_sq'] at q
    --> q : sin t * cos t * ∫ (a : ℝ), 2 * (w (t, a) - m t) * (g (t, a) - n t) ∂mf ≤ sin t ^ 2 * ∫ (a : ℝ), (g (t, a) - n t) ^ 2 ∂mf + (1 - sin t ^ 2) * ∫ (a : ℝ), (w (t, a) - m t) ^ 2 ∂mf
    have W:=W t
    --> W : A t ≤ sin t ^ 2 * ∫ (p : ℝ), h (t, p) ^ 2 ∂mf
    apply le_of_mul_le_mul_left _ s
    --> ⊢ sin t * (-sin t * A t + cos t * B t) ≤ sin t * (sin t * Z t - sin t * (n t ^ 2 - 2 * (m t - m (π / 2)) ^ 2))
    simp only [Z,A,B] at W ⊢
    --> W : ∫ (p : ℝ), (w (t, p) - m t) ^ 2 ∂mf ≤ sin t ^ 2 * ∫ (p : ℝ), h (t, p) ^ 2 ∂mf
    --> ⊢ sin t * (-sin t * ∫ (p : ℝ), (w (t, p) - m t) ^ 2 ∂mf + cos t * ∫ (p : ℝ), 2 * (w (t, p) - m t) * (g (t, p) - n t) ∂mf) ≤ sin t * (sin t * ∫ (p : ℝ), g (t, p) ^ 2 + h (t, p) ^ 2 - 2 * (w (t, p) - m (π / 2)) ^ 2 ∂mf - …)
    rw [integral_sub (by ni) (by ni),integral_add (by ni) (by ni),integral_const_mul]
    --> ⊢ … ≤ sin t * (sin t * (∫ (a : ℝ), g (t, a) ^ 2 ∂mf + ∫ (a : ℝ), h (t, a) ^ 2 ∂mf - 2 * ∫ (a : ℝ), (w (t, a) - m (π / 2)) ^ 2 ∂mf) - …)
    simp only [nvar mf (fun p=>w (t,p)) (by fun_prop),nvar mf (fun p=>g (t,p)) (by fun_prop),em,en] at q W ⊢
    --> q : … ≤ sin t ^ 2 * (∫ (x : ℝ), g (t, x) ^ 2 ∂mf - 2 * n t * n t + n t ^ 2) + (1 - sin t ^ 2) * (∫ (x : ℝ), w (t, x) ^ 2 ∂mf - 2 * m t * m t + m t ^ 2)
    --> W : ∫ (x : ℝ), w (t, x) ^ 2 ∂mf - 2 * m t * m t + m t ^ 2 ≤ sin t ^ 2 * ∫ (p : ℝ), h (t, p) ^ 2 ∂mf
    --> ⊢ sin t * (-sin t * (∫ (x : ℝ), w (t, x) ^ 2 ∂mf - 2 * m t * m t + m t ^ 2) + …) ≤ sin t * (sin t * (… - 2 * (∫ (x : ℝ), w (t, x) ^ 2 ∂mf - 2 * m t * m (π / 2) + m (π / 2) ^ 2)) - …)
    linarith)
  --> I : cos π * A π - cos 0 * A 0 ≤ ∫ (y : ℝ) in 0..π, sin y * Z y - sin y * (n y ^ 2 - 2 * (m y - m (π / 2)) ^ 2)
  rw [intervalIntegral.integral_sub (by ii) (by ii)] at I
  --> I : cos π * A π - cos 0 * A 0 ≤ (∫ (x : ℝ) in 0..π, sin x * Z x) - ∫ (x : ℝ) in 0..π, sin x * (n x ^ 2 - 2 * (m x - m (π / 2)) ^ 2)
  have a:=W 0; have b:=W π
  --> a : A 0 ≤ sin 0 ^ 2 * ∫ (p : ℝ), h (0, p) ^ 2 ∂mf;  b : A π ≤ sin π ^ 2 * ∫ (p : ℝ), h (π, p) ^ 2 ∂mf
  simp only [sin_zero,sin_pi,cos_zero,cos_pi] at a b I
  --> a : A 0 ≤ 0 ^ 2 * ∫ (p : ℝ), h (0, p) ^ 2 ∂mf;  b : A π ≤ 0 ^ 2 * ∫ (p : ℝ), h (π, p) ^ 2 ∂mf
  --> I : -1 * A π - 1 * A 0 ≤ …
  have F:0≤∫x,g x^2+h x^2-2*(w x-m (π/2))^2∂ms := by
    rw [integral_prod _ (nint (μ:=ms) (by fun_prop)),mti]; change 0≤(∫t in 0..π,sin t*Z t)/2; linarith
  rw [integral_sub (by ni) (by ni),integral_const_mul,nvar ms w cw] at F
  --> F : 0 ≤ ∫ (a : ℝ × ℝ), g a ^ 2 + h a ^ 2 ∂ms - 2 * (∫ (x : ℝ × ℝ), w x ^ 2 ∂ms - (2 * ∫ (x : ℝ × ℝ), w x ∂ms) * m (π / 2) + m (π / 2) ^ 2)
  linarith [sq_nonneg ((∫x,w x∂ms)-m (π/2))]
def v3 (a b c:ℝ) : Space := a•EuclideanSpace.single 0 1+b•EuclideanSpace.single 1 1+c•EuclideanSpace.single 2 1
def om (p:ℝ×ℝ) := v3 (sin p.1*cos p.2) (sin p.1*sin p.2) (cos p.1)
@[fun_prop] lemma omc : Continuous om := by unfold om v3; fun_prop
lemma omn (p) : ‖om p‖=1 := by
  rw [←sq_eq_sq₀ (norm_nonneg _) zero_le_one,nsq]; simp [om,v3,mul_pow,cos_sq']; /-> ⊢ sin p.1 ^ 2 * (1 - sin p.2 ^ 2) + sin p.1 ^ 2 * sin p.2 ^ 2 + (1 - sin p.1 ^ 2) = 1 -/ ring
lemma pol (f:ℝ×ℝ→ENNReal) (m:Measurable f) : ∫⁻x,∫⁻y,f (x,y)=∫⁻r in Ioi 0,∫⁻t in Ioo (-π) π,ENNReal.ofReal r*f (r*cos t,r*sin t) := …  -- left out, as it's much like another proof
lemma sphl (f:Space→ENNReal) (m:Measurable f) : ∫⁻x,f x=∫⁻r in Ioi 0,ENNReal.ofReal (4*π*r^2)*∫⁻p,f (r•om p)∂ms := by
  have mp:MeasurePreserving (fun x:Space=>(x 2,x 0,x 1)) := (((MeasurePreserving.id volume).prod (volume_preserving_finTwoArrow ℝ)).comp (volume_preserving_piFinSuccAbove (fun _:Fin 3=>ℝ) 2)).comp (PiLp.volume_preserving_ofLp _)
  have e (x:Space) : v3 (x 0) (x 1) (x 2)=x := by ext k; /-> k : Fin 3  ⊢ (v3 (x.ofLp 0) (x.ofLp 1) (x.ofLp 2)).ofLp k = x.ofLp k -/ fin_cases k <;> simp [v3]
  have a:=mp.lintegral_comp (f:=fun p=>f (v3 p.2.1 p.2.2 p.1)) (by unfold v3; /-> ⊢ Measurable fun p => f (p.2.1 • EuclideanSpace.single 0 1 + p.2.2 • EuclideanSpace.single 1 1 + p.1 • EuclideanSpace.single 2 1) -/ fun_prop)
  --> a : ∫⁻ (a : Space), f (v3 (a.ofLp 2, a.ofLp 0, a.ofLp 1).2.1 (a.ofLp 2, a.ofLp 0, a.ofLp 1).2.2 (a.ofLp 2, a.ofLp 0, a.ofLp 1).1) ∂volume = ∫⁻ (b : (fun x => ℝ) 2 × (fun x => ℝ) 0 × (fun x => ℝ) 1), f (v3 b.2.1 b.2.2 b.1) ∂volume
  simp only [e] at a
  --> a : ∫⁻ (a : Space), f a ∂volume = ∫⁻ (b : ℝ × ℝ × ℝ), f (v3 b.2.1 b.2.2 b.1) ∂volume
  let G (p:ℝ×ℝ) := ∫⁻t in Ioo (-π) π,ENNReal.ofReal p.2*f (v3 (p.2*cos t) (p.2*sin t) p.1)
  have G0 (z r) (h:r≤0) : G (z,r)=0 := by simp [G,ENNReal.ofReal_of_nonpos h]
  have b (z) : ∫⁻p:ℝ×ℝ,f (v3 p.1 p.2 z)=∫⁻r,G (z,r) := by
    rw [Measure.volume_eq_prod,lintegral_prod _ (by unfold v3; fun_prop),pol (fun p=>f (v3 p.1 p.2 z)) (by unfold v3; /-> ⊢ Measurable fun p => f (p.1 • EuclideanSpace.single 0 1 + p.2 • EuclideanSpace.single 1 1 + z • EuclideanSpace.single 2 1) -/ fun_prop)]
    --> ⊢ ∫⁻ (r : ℝ) in Ioi 0, ∫⁻ (t : ℝ) in Ioo (-π) π, ENNReal.ofReal r * f (v3 (r * cos t, r * sin t).1 (r * cos t, r * sin t).2 z) = ∫⁻ (r : ℝ), G (z, r)
    exact setLIntegral_eq_of_support_subset fun r h=>not_le.1 fun l=>h (G0 z r l)
  rw [a,Measure.volume_eq_prod,lintegral_prod _ (by unfold v3; fun_prop)]; simp only [b]
  --> ⊢ ∫⁻ (x : ℝ) (r : ℝ), G (x, r) = …
  rw [pol G (Measurable.lintegral_prod_right (by unfold v3 Function.uncurry; /-> ⊢ Measurable fun a => (fun p t => ENNReal.ofReal p.2 * f ((p.2 * cos t) • EuclideanSpace.single 0 1 + (p.2 * sin t) • EuclideanSpace.single 1 1 + p.1 • EuclideanSpace.single 2 1)) a.1 a.2 -/ fun_prop))]
  --> ⊢ ∫⁻ (r : ℝ) in Ioi 0, ∫⁻ (t : ℝ) in Ioo (-π) π, ENNReal.ofReal r * G (r * cos t, r * sin t) = …
  refine setLIntegral_congr_fun measurableSet_Ioi fun r (h:0<r)=>?_
  --> r : ℝ;  h : 0 < r
  --> ⊢ ∫⁻ (t : ℝ) in Ioo (-π) π, ENNReal.ofReal r * G (r * cos t, r * sin t) = ENNReal.ofReal (4 * π * r ^ 2) * ∫⁻ (p : ℝ × ℝ), f (r • om p) ∂ms
  rw [Measure.restrict_congr_set Ioo_ae_eq_Ioc,←Ioc_union_Ioc_eq_Ioc (b:=0) (by linarith [pi_pos]) pi_pos.le,lintegral_union measurableSet_Ioc (Ioc_disjoint_Ioc_of_le le_rfl),
    setLIntegral_congr_fun (g:=fun _=>0) measurableSet_Ioc (fun t k=>by simp [G0 _ _ (mul_nonpos_of_nonneg_of_nonpos h.le (sin_nonpos_of_nonpos_of_neg_pi_le k.2 k.1.le))]),lintegral_zero,zero_add,
    lintegral_prod _ (by fun_prop),mth,lintegral_withDensity_eq_lintegral_mul_non_measurable _ (by fun_prop) (by simp),←lintegral_const_mul' _ _ ENNReal.ofReal_ne_top]
  --> ⊢ ∫⁻ (a : ℝ) in Ioc 0 π, ENNReal.ofReal r * G (r * cos a, r * sin a) = ∫⁻ (a : ℝ) in Ioc 0 π, ENNReal.ofReal (4 * π * r ^ 2) * ((fun t => ENNReal.ofReal (sin t / 2)) * fun x => ∫⁻ (y : ℝ), f (r • om (x, y)) ∂mf) a ∂volume
  refine setLIntegral_congr_fun measurableSet_Ioc fun t k=>?_
  --> t : ℝ;  k : t ∈ Ioc 0 π
  --> ⊢ ENNReal.ofReal r * G (r * cos t, r * sin t) = ENNReal.ofReal (4 * π * r ^ 2) * … t
  have s:=sin_nonneg_of_nonneg_of_le_pi k.1.le k.2
  --> s : 0 ≤ sin t
  simp only [G,Pi.mul_apply,mf,lintegral_smul_measure,smul_eq_mul,om,v3,smul_add,smul_smul]
  rw [lintegral_const_mul' _ _ ENNReal.ofReal_ne_top,Measure.restrict_congr_set Ioo_ae_eq_Ioc]
  simp only [←mul_assoc]; congr 1
  --> ⊢ ENNReal.ofReal r * ENNReal.ofReal (r * sin t) = ENNReal.ofReal (4 * π * r ^ 2) * ENNReal.ofReal (sin t / 2) * ENNReal.ofReal (2 * π)⁻¹
  rw [←ENNReal.ofReal_mul h.le,←ENNReal.ofReal_mul (by positivity),←ENNReal.ofReal_mul (by positivity)]; congr 1; field_simp; /-> ⊢ sin t * 2 ^ 2 = sin t * 4 -/ ring
lemma sph (f:Space→ℝ) (i:Integrable f) (A:Space) {M:ℝ} (p:0≤M) (z:∀r,M≤r→∀p,f (A+r•om p)=0) : ∫x,f x=4*π*∫r in 0..M,r^2*∫p,f (A+r•om p)∂ms := by
  have e:(volume:Measure Space)=(((volume.restrict (Ioi (0:ℝ))).withDensity fun r=>ENNReal.ofReal (4*π*r^2)).prod ms).map fun p=>p.1•om p.2 := by
    refine Measure.ext_of_lintegral _ fun f m=>?_
    --> i : Integrable f✝ volume;  z : ∀ (r : ℝ), M ≤ r → ∀ (p : ℝ × ℝ), f✝ (A + r • om p) = 0
    --> f : Space → ENNReal;  m : Measurable f  ⊢ ∫⁻ (a : Space), f a = ∫⁻ (a : Space), f a ∂…
    rw [sphl f m,lintegral_map m (by fun_prop),lintegral_prod _ (by fun_prop),lintegral_withDensity_eq_lintegral_mul_non_measurable _ (by fun_prop) (.of_forall fun _=>ENNReal.ofReal_lt_top)]; /-> ⊢ ∫⁻ (r : ℝ) in Ioi 0, ENNReal.ofReal (4 * π * r ^ 2) * ∫⁻ (p : ℝ × ℝ), f (r • om p) ∂ms = ∫⁻ (a : ℝ) in Ioi 0, ((fun x => ENNReal.ofReal (4 * π * x ^ 2)) * fun x => ∫⁻ (y : ℝ × ℝ), f ((x, y).1 • om (x, y).2) ∂ms) a -/ rfl
  have j:=i.comp_add_left A
  --> j : Integrable (fun t => f (A + t)) volume
  rw [←integral_add_left_eq_self f A]; rw [e] at j ⊢
  --> j : Integrable (fun t => f (A + t)) (Measure.map (fun p => p.1 • om p.2) (((volume.restrict (Ioi 0)).withDensity fun r => ENNReal.ofReal (4 * π * r ^ 2)).prod ms))
  --> ⊢ ∫ (x : Space), f (A + x) ∂Measure.map (fun p => p.1 • om p.2) (((volume.restrict (Ioi 0)).withDensity fun r => ENNReal.ofReal (4 * π * r ^ 2)).prod ms) = …
  rw [integral_map (by fun_prop) j.1]
  --> ⊢ ∫ (x : ℝ × ℝ × ℝ), f (A + x.1 • om x.2) ∂… ms = …
  refine (integral_prod _ (j.comp_measurable (by fun_prop))).trans ?_
  --> ⊢ (∫ (x : ℝ), ∫ (y : ℝ × ℝ), ((fun t => f (A + t)) ∘ fun p => p.1 • om p.2) (x, y) ∂ms ∂… …) = …
  rw [integral_withDensity_eq_integral_toReal_smul (by fun_prop) (.of_forall fun _=>ENNReal.ofReal_lt_top),intervalIntegral.integral_of_le p,←integral_const_mul,
    setIntegral_eq_of_subset_of_forall_diff_eq_zero (s:=Ioc 0 M) measurableSet_Ioi Ioc_subset_Ioi_self]
  --> ⊢ ∫ (x : ℝ) in Ioc 0 M, (ENNReal.ofReal (4 * π * x ^ 2)).toReal • … ∂volume = ∫ (a : ℝ) in Ioc 0 M, 4 * π * (a ^ 2 * ∫ (p : ℝ × ℝ), f (A + a • om p) ∂ms) ∂volume
  · congr 1; ext r; rw [ENNReal.toReal_ofReal (by positivity)]; /-> r : ℝ  ⊢ (4 * π * r ^ 2) • ∫ (y : ℝ × ℝ), … (r, y) ∂ms = 4 * π * (r ^ 2 * ∫ (p : ℝ × ℝ), f (A + r • om p) ∂ms) -/ simp [mul_assoc]
  --> ⊢ ∀ x ∈ Ioi 0 \ Ioc 0 M, (ENNReal.ofReal (4 * π * x ^ 2)).toReal • … = 0
  · intro r h; /-> r : ℝ;  h : r ∈ Ioi 0 \ Ioc 0 M  ⊢ (ENNReal.ofReal (4 * π * r ^ 2)).toReal • ∫ (y : ℝ × ℝ), … (r, y) ∂ms = 0 -/ simp [z r (not_le.1 fun l=>h.2 ⟨h.1,l⟩).le]
def G2 (w:Space→ℝ) (x:Space) := ∑k,fderiv ℝ w x (EuclideanSpace.single k 1)^2
lemma G2c {w} (d:ContDiff ℝ 1 w) : Continuous (G2 w) := by have:=d.continuous_fderiv one_ne_zero; unfold G2; fun_prop
lemma poin2 {w} (d:ContDiff ℝ 1 w) (A:Space) (r:ℝ) : 2*((∫p,w (A+r•om p)^2∂ms)-(∫p,w (A+r•om p)∂ms)^2)≤r^2*((∫p,G2 w (A+r•om p)∂ms)-∫p,fderiv ℝ w (A+r•om p) (om p)^2∂ms) := by
  have c:=d.continuous; have cf:=d.continuous_fderiv one_ne_zero; have cg:=G2c d
  --> c : Continuous w;  cf : Continuous (fderiv ℝ w);  cg : Continuous (G2 w)
  have D {a b c:ℝ→ℝ} {a' b' c' t} (h:HasDerivAt a a' t) (k:HasDerivAt b b' t) (l:HasDerivAt c c' t) : HasDerivAt (fun t=>w (A+r•v3 (a t) (b t) (c t))) (fderiv ℝ w (A+r•v3 (a t) (b t) (c t)) (r•v3 a' b' c')) t :=
    (d.differentiable one_ne_zero _).hasFDerivAt.comp_hasDerivAt t (((((h.smul_const _).fun_add (k.smul_const _)).fun_add (l.smul_const _)).fun_const_smul r).const_add A)
  refine (poin (fun p=>w (A+r•om p)) (fun p=>fderiv ℝ w (A+r•om p) (r•v3 (cos p.1*cos p.2) (cos p.1*sin p.2) (-sin p.1))) (fun p=>fderiv ℝ w (A+r•om p) (r•v3 (-sin p.2) (cos p.2) 0)) (by fun_prop) (by unfold v3; fun_prop) (by unfold v3; /-> ⊢ Continuous fun p => (fderiv ℝ w (A + r • om p)) (r • (-sin p.2 • EuclideanSpace.single 0 1 + cos p.2 • EuclideanSpace.single 1 1 + 0 • EuclideanSpace.single 2 1)) -/ fun_prop)
    (fun t p=>D ((hasDerivAt_sin t).mul_const (cos p)) ((hasDerivAt_sin t).mul_const (sin p)) (hasDerivAt_cos t))
    (fun t p=>(D ((hasDerivAt_cos p).const_mul (sin t)) ((hasDerivAt_sin p).const_mul (sin t)) (hasDerivAt_const p (cos t))).congr_deriv (by simp only [om,v3,map_add,map_smul,smul_eq_mul]; ring)) (by simp [om])).trans_eq ?_
  --> ⊢ ∫ (x : ℝ × ℝ), (fderiv ℝ w (A + r • om x)) (r • v3 (cos x.1 * cos x.2) (cos x.1 * sin x.2) (-sin x.1)) ^ 2 + (fderiv ℝ w (A + r • om x)) (r • v3 (-sin x.2) (cos x.2) 0) ^ 2 ∂ms = …
  rw [←integral_sub (by ni) (by ni),←integral_const_mul]; congr 1; ext p
  --> p : ℝ × ℝ
  --> ⊢ (fderiv ℝ w (A + r • om p)) (r • v3 (cos p.1 * cos p.2) (cos p.1 * sin p.2) (-sin p.1)) ^ 2 + (fderiv ℝ w (A + r • om p)) (r • v3 (-sin p.2) (cos p.2) 0) ^ 2 = r ^ 2 * (G2 w (A + r • om p) - …)
  unfold G2; generalize fderiv ℝ w _=L
  --> L : Space →L[ℝ] ℝ
  --> ⊢ L … ^ 2 + L (r • v3 (-sin p.2) (cos p.2) 0) ^ 2 = r ^ 2 * (∑ k, L (EuclideanSpace.single k 1) ^ 2 - L (om p) ^ 2)
  simp only [om,v3,map_add,map_smul,smul_eq_mul,Fin.sum_univ_three]; ring_nf; simp only [cos_sq']; ring
def Rad (W:ℝ→ℝ) (f:ℕ→ℝ→ℝ) (a b M:ℝ) := ∀u v:ℝ→ℝ,(∀r,HasDerivAt u (v r) r)→ Continuous v→u M=0→
  0≤(∫r in 0..M,r^2*(0.499991*v r^2+W r*u r^2))+a*(∫r in 0..M,r^2*(f 0 r*u r))^2+b*(∫r in 0..M,r^2*(f 1 r*u r))^2
lemma csi {E:Type} [NormedAddCommGroup E] [NormedSpace ℝ E] [MeasureSpace E] [BorelSpace E] [IsFiniteMeasureOnCompacts (volume:Measure E)] {w:E→ℝ} (s:HasCompactSupport w) (f:E→ℝ) (c:Continuous f:=by fun_prop) (h:∀x,w x=0→fderiv ℝ w x=0→f x=0:=by intro x a b; simp [G2,a,b]) : HI f (∫x,f x) :=
  hI (c.integrable_of_hasCompactSupport (.intro s fun x n=>h x (image_eq_zero_of_notMem_tsupport n) (fderiv_of_notMem_tsupport ℝ n)))
lemma central {W P:ℝ→ℝ} {f:ℕ→ℝ→ℝ} {a b} (cW:Continuous W) (cP:Continuous P) (cf:∀k,Continuous (f k)) (l:∀r,0≤r→ r^2*(P r-W r)≤0.999982)
    (h:∀M,10≤M→Rad W f a b M∧Rad P f 0 0 M) (A:Space) {w} (d:ContDiff ℝ 1 w) (s:HasCompactSupport w) :
    0≤(∫x,0.499991*G2 w x+W ‖x-A‖*w x^2)+a/(4*π)*(∫x,f 0 ‖x-A‖*w x)^2+b/(4*π)*(∫x,f 1 ‖x-A‖*w x)^2 := by
  have c:=d.continuous; have cd:=d.continuous_fderiv one_ne_zero; have cg:=G2c d
  --> c : Continuous w;  cd : Continuous (fderiv ℝ w);  cg : Continuous (G2 w)
  obtain ⟨M,hM,sub⟩:=s.isBounded.subset_ball_lt 10 A
  --> M : ℝ;  hM : 10 < M;  sub : tsupport w ⊆ Metric.ball A M
  have M0:0≤M := by linarith
  have nr (r:ℝ) (p) : ‖A+r•om p-A‖=|r| := by simp [norm_smul,omn]
  have z (r) (h:M≤r) (p) : w (A+r•om p)=0∧G2 w (A+r•om p)=0 := by
    have n:A+r•om p∉tsupport w := fun k=>by have:=mem_ball_iff_norm.1 (sub k); rw [nr] at this; /-> k : A + r • om p ∈ tsupport w;  this : |r| < M  ⊢ False -/ linarith [le_abs_self r]
    simp [G2,image_eq_zero_of_notMem_tsupport n,fderiv_of_notMem_tsupport ℝ n]
  have D (r:ℝ) (p) : HasDerivAt (fun r:ℝ=>w (A+r•om p)) (fderiv ℝ w (A+r•om p) (om p)) r := (d.differentiable one_ne_zero _).hasFDerivAt.comp_hasDerivAt r (by simpa using ((hasDerivAt_id r).smul_const (om p)).const_add A)
  let m (r:ℝ) := ∫p,w (A+r•om p)∂ms
  let n (r:ℝ) := ∫p,fderiv ℝ w (A+r•om p) (om p)∂ms
  have cm:Continuous m := ncont ms (by fun_prop)
  have cn:Continuous n := ncont ms (by fun_prop)
  have dm:∀t,HasDerivAt m (n t) t := nder ms D (by fun_prop) (by fun_prop)
  have em (r:ℝ) : ∫p,w (A+r•om p)∂ms=m r := rfl
  have en (r:ℝ) : ∫p,fderiv ℝ w (A+r•om p) (om p)∂ms=n r := rfl
  have mM:m M=0 := by simp [m,z M le_rfl]
  clear_value m n
  have S:=(h M hM.le).1 m n dm cn mM
  --> S : 0 ≤ (∫ (r : ℝ) in 0..M, r ^ 2 * (0.499991 * n r ^ 2 + W r * m r ^ 2)) + a * (∫ (r : ℝ) in 0..M, r ^ 2 * (f 0 r * m r)) ^ 2 + b * (∫ (r : ℝ) in 0..M, r ^ 2 * (f 1 r * m r)) ^ 2
  let F (r:ℝ) (p) := r^2*(0.499991*(fderiv ℝ w (A+r•om p) (om p)-n r)^2+P r*(w (A+r•om p)-m r)^2)
  have cF:Continuous fun p:ℝ×ℝ×ℝ=>F p.1 p.2 := by unfold F; /-> ⊢ Continuous fun p => p.1 ^ 2 * (0.499991 * ((fderiv ℝ w (A + p.1 • om p.2)) (om p.2) - n p.1) ^ 2 + P p.1 * (w (A + p.1 • om p.2) - m p.1) ^ 2) -/ fun_prop
  have cI:=ncont ms cF
  --> cI : Continuous fun t => ∫ (x : ℝ × ℝ), F t x ∂ms
  have T:0≤∫r in 0..M,∫p,F r p∂ms := by
    rw [intervalIntegral.integral_of_le M0,integral_integral_swap ((integrable_prod_iff cF.aestronglyMeasurable).2 ⟨.of_forall fun r=>nint (cF.comp (Continuous.prodMk_right r)),nint (ncont ms cF.norm)⟩)]
    --> ⊢ 0 ≤ ∫ (y : ℝ × ℝ), ∫ (x : ℝ) in Ioc 0 M, F x y ∂volume ∂ms
    refine integral_nonneg fun p=>?_
    --> p : ℝ × ℝ  ⊢ 0 p ≤ ∫ (x : ℝ) in Ioc 0 M, F x p ∂volume
    have:=(h M hM.le).2 _ _ (fun r=>(D r p).fun_sub (dm r)) (by fun_prop) (by simp [mM,z M le_rfl])
    --> this : 0 ≤ (∫ (r : ℝ) in 0..M, r ^ 2 * (0.499991 * ((fderiv ℝ w (A + r • om p)) (om p) - n r) ^ 2 + P r * (w (A + r • om p) - m r) ^ 2)) + 0 * (∫ (r : ℝ) in 0..M, r ^ 2 * (f 0 r * (w (A + r • om p) - m r))) ^ 2 + 0 * (∫ (r : ℝ) in 0..M, r ^ 2 * (f 1 r * (w (A + r • om p) - m r))) ^ 2
    simp only [zero_mul,add_zero,intervalIntegral.integral_of_le M0] at this; /-> this : 0 ≤ ∫ (r : ℝ) in Ioc 0 M, … ∂volume -/ exact this
  have e (k) : ∫x,f k ‖x-A‖*w x=4*π*∫r in 0..M,r^2*(f k r*m r) := by
    rw [sph _ (csi s fun x=>f k ‖x-A‖*w x).1 A M0 (fun r h p=>by simp [z r h])]; congr 1
    --> ⊢ ∫ (r : ℝ) in 0..M, r ^ 2 * ∫ (p : ℝ × ℝ), f k ‖A + r • om p - A‖ * w (A + r • om p) ∂ms = …
    refine intervalIntegral.integral_congr fun r h=>?_; rw [uIcc_of_le M0] at h
    --> r : ℝ;  h : r ∈ Icc 0 M
    --> ⊢ r ^ 2 * ∫ (p : ℝ × ℝ), f k ‖A + r • om p - A‖ * w (A + r • om p) ∂ms = r ^ 2 * (f k r * m r)
    simp only [nr,abs_of_nonneg h.1,integral_const_mul,em]
  have L:(∫r in 0..M,r^2*(0.499991*n r^2+W r*m r^2))+(∫r in 0..M,∫p,F r p∂ms)≤∫r in 0..M,r^2*∫p,0.499991*G2 w (A+r•om p)+W ‖A+r•om p-A‖*w (A+r•om p)^2∂ms := by
    rw [←intervalIntegral.integral_add (by ii) (cI.intervalIntegrable _ _)]
    --> ⊢ ∫ (x : ℝ) in 0..M, x ^ 2 * (0.499991 * n x ^ 2 + W x * m x ^ 2) + ∫ (x_1 : ℝ × ℝ), F x x_1 ∂ms ≤ …
    refine intervalIntegral.integral_mono_on M0 ((Continuous.add (by fun_prop) cI).intervalIntegrable _ _) (((continuous_pow 2).mul (ncont ms (by fun_prop))).intervalIntegrable _ _) fun r h=>?_
    --> r : ℝ;  h : r ∈ Icc 0 M
    --> ⊢ r ^ 2 * (0.499991 * n r ^ 2 + W r * m r ^ 2) + ∫ (x : ℝ × ℝ), F r x ∂ms ≤ …
    simp only [F,nr,abs_of_nonneg h.1,integral_const_mul]
    --> ⊢ … + r ^ 2 * ∫ (a : ℝ × ℝ), 0.499991 * ((fderiv ℝ w (A + r • om a)) (om a) - n r) ^ 2 + P r * (w (A + r • om a) - m r) ^ 2 ∂ms ≤ r ^ 2 * ∫ (p : ℝ × ℝ), 0.499991 * G2 w (A + r • om p) + W r * w (A + r • om p) ^ 2 ∂ms
    rw [integral_add (by ni) (by ni),integral_add (by ni) (by ni)]
    --> ⊢ … + r ^ 2 * (∫ (a : ℝ × ℝ), … ∂ms + ∫ (a : ℝ × ℝ), P r * (w (A + r • om a) - m r) ^ 2 ∂ms) ≤ r ^ 2 * (∫ (a : ℝ × ℝ), 0.499991 * G2 w (A + r • om a) ∂ms + ∫ (a : ℝ × ℝ), W r * w (A + r • om a) ^ 2 ∂ms)
    have q:=mul_le_mul_of_nonneg_right (l r h.1) (integral_nonneg (μ:=ms) fun p=>sq_nonneg (w (A+r•om p)-m r))
    --> q : r ^ 2 * (P r - W r) * ∫ (x : ℝ × ℝ), (w (A + r • om x) - m r) ^ 2 ∂ms ≤ 0.999982 * ∫ (x : ℝ × ℝ), (w (A + r • om x) - m r) ^ 2 ∂ms
    have t:=poin2 d A r
    --> t : 2 * (∫ (p : ℝ × ℝ), w (A + r • om p) ^ 2 ∂ms - (∫ (p : ℝ × ℝ), w (A + r • om p) ∂ms) ^ 2) ≤ r ^ 2 * (∫ (p : ℝ × ℝ), G2 w (A + r • om p) ∂ms - ∫ (p : ℝ × ℝ), (fderiv ℝ w (A + r • om p)) (om p) ^ 2 ∂ms)
    simp only [integral_const_mul,nvar ms (fun p=>w (A+r•om p)) (by fun_prop),nvar ms (fun p=>fderiv ℝ w (A+r•om p) (om p)) (by fun_prop),em,en] at q t ⊢
    --> q : r ^ 2 * (P r - W r) * (∫ (x : ℝ × ℝ), w (A + r • om x) ^ 2 ∂ms - 2 * m r * m r + m r ^ 2) ≤ 0.999982 * (∫ (x : ℝ × ℝ), w (A + r • om x) ^ 2 ∂ms - 2 * m r * m r + m r ^ 2)
    --> t : 2 * (… - m r ^ 2) ≤ …
    --> ⊢ … + r ^ 2 * (0.499991 * (∫ (x : ℝ × ℝ), (fderiv ℝ w (A + r • om x)) (om x) ^ 2 ∂ms - 2 * n r * n r + n r ^ 2) + P r * (∫ (x : ℝ × ℝ), w (A + r • om x) ^ 2 ∂ms - 2 * m r * m r + m r ^ 2)) ≤ r ^ 2 * (0.499991 * ∫ (a : ℝ × ℝ), G2 w (A + r • om a) ∂ms + W r * ∫ (x : ℝ × ℝ), w (A + r • om x) ^ 2 ∂ms)
    linarith
  have al (a x:ℝ) : a/(4*π)*(4*π*x)^2=4*π*(a*x^2) := by field_simp
  rw [e,e,al,al,sph _ (csi s fun x=>0.499991*G2 w x+W ‖x-A‖*w x^2).1 A M0 (fun r h p=>by simp [z r h]),←mul_add,←mul_add]
  --> ⊢ 0 ≤ 4 * π * ((∫ (r : ℝ) in 0..M, r ^ 2 * ∫ (p : ℝ × ℝ), 0.499991 * G2 w (A + r • om p) + W ‖A + r • om p - A‖ * w (A + r • om p) ^ 2 ∂ms) + a * (∫ (r : ℝ) in 0..M, r ^ 2 * (f 0 r * m r)) ^ 2 + b * (∫ (r : ℝ) in 0..M, r ^ 2 * (f 1 r * m r)) ^ 2)
  exact mul_nonneg (by positivity) (by linarith)
end
noncomputable section
open MeasureTheory Real Function Filter Topology
lemma dvg {w:Space→ℝ} (d:ContDiff ℝ 1 w) (s:HasCompactSupport w) (B:Space) (S T:ℝ→ℝ) (h:∀y,0≤y→HasDerivAt S (T y) y) (cT:Continuous fun x:Space=>T (‖x-B‖^2)) :
    HI (fun x=>(∑k,(fderiv ℝ w x (ee k)+2*S (‖x-B‖^2)*(x k-B k)*w x)^2)+(6*S (‖x-B‖^2)+4*‖x-B‖^2*(T (‖x-B‖^2)-S (‖x-B‖^2)^2))*w x^2) (∫x,G2 w x) := by
  have c:=d.continuous; have cd:=d.continuous_fderiv one_ne_zero
  --> c : Continuous w;  cd : Continuous (fderiv ℝ w)
  let a (x:Space) := S (‖x-B‖^2)
  let b (x:Space) := T (‖x-B‖^2)
  have ca:Continuous a := ContinuousOn.comp_continuous (s:=Set.Ici 0) (fun y k=>(h y k).continuousAt.continuousWithinAt) (by fun_prop) (fun x=>sq_nonneg ‖x-B‖)
  have cb:Continuous b := cT
  have da (x k) : HasDerivAt (fun t:ℝ=>a (x+t•ee k)) (b x*(2*(x k-B k))) 0 := (h _ (sq_nonneg ‖x-B‖)).comp_of_eq 0 (dns B x k) (by simp)
  change HI (fun x=>(∑k,(fderiv ℝ w x (ee k)+2*a x*(x k-B k)*w x)^2)+(6*a x+4*‖x-B‖^2*(b x-a x^2))*w x^2) _
  --> ⊢ HI (fun x => ∑ k, ((fderiv ℝ w x) (ee k) + 2 * a x * (x.ofLp k - B.ofLp k) * w x) ^ 2 + (6 * a x + 4 * ‖x - B‖ ^ 2 * (b x - a x ^ 2)) * w x ^ 2) (∫ (x : Space), G2 w x)
  clear_value a b
  have K (k) : HI (fun x=>(2*b x*(x k-B k)^2+a x)*w x^2+2*a x*(x k-B k)*w x*fderiv ℝ w x (ee k)) 0 := by
    have i:=(csi s fun x=>(2*b x*(x k-B k)^2+a x)*w x^2+2*a x*(x k-B k)*w x*fderiv ℝ w x (ee k)).1
    --> i : Integrable (fun x => (2 * b x * (x.ofLp k - B.ofLp k) ^ 2 + a x) * w x ^ 2 + 2 * a x * (x.ofLp k - B.ofLp k) * w x * (fderiv ℝ w x) (ee k)) volume
    have j:=(csi s fun x=>a x*(x k-B k)*w x^2).1
    --> j : Integrable (fun x => a x * (x.ofLp k - B.ofLp k) * w x ^ 2) volume
    have:=integral_bilinear_hasLineDerivAt_right_eq_neg_left_of_integrable (μ:=volume) (B:=ContinuousLinearMap.mul ℝ ℝ) (f:=fun _:Space=>1) (f':=fun _=>0) (v:=ee k) (j.const_mul 0) (i.const_mul 1) (j.const_mul 1) (fun _ _=>hasDerivAt_const _ _) (fun x _=>by
      --> x : Space;  x✝ : x ∈ tsupport fun x => 1
      --> ⊢ HasLineDerivAt ℝ (fun x => a x * (x.ofLp k - B.ofLp k) * w x ^ 2) (… + …) x (ee k)
      have l:HasDerivAt (fun t:ℝ=>(x+t•ee k) k-B k) 1 0 := by simpa using (hasDerivAt_id' (0:ℝ)).const_add (x k)
      exact (((da x k).fun_mul l).fun_mul ((dline (d.differentiable one_ne_zero) x (ee k)).fun_pow 2)).congr_deriv (by simp; /-> ⊢ (b x * (2 * (x.ofLp k - B.ofLp k)) * (x.ofLp k - B.ofLp k) + a x) * w x ^ 2 + a x * (x.ofLp k - B.ofLp k) * (2 * w x * (fderiv ℝ w x) (ee k)) = … + … -/ ring))
    --> this : ∫ (x : Space), ((ContinuousLinearMap.mul ℝ ℝ) 1) ((2 * b x * (x.ofLp k - B.ofLp k) ^ 2 + a x) * w x ^ 2 + 2 * a x * (x.ofLp k - B.ofLp k) * w x * (fderiv ℝ w x) (ee k)) = -∫ (x : Space), ((ContinuousLinearMap.mul ℝ ℝ) 0) (a x * (x.ofLp k - B.ofLp k) * w x ^ 2)
    exact ⟨i,by simpa using this⟩
  exact ((csi s (G2 w) (G2c d)).add ((HI.sum Finset.univ fun k _=>K k).mul 2)).cg (fun x=>by simp only [G2,nsq,Fin.sum_univ_three,PiLp.sub_apply,ee]; ring) (by simp)
lemma hardy {w:Space→ℝ} (d:ContDiff ℝ 1 w) (s:HasCompactSupport w) (B:Space) : ∃v≤0.000001*∫x,G2 w x,HI (fun x=>(1/‖x-B‖-Numerics.cap ‖x-B‖)*w x^2) v := by
  have c:=d.continuous; have cd:=d.continuous_fderiv one_ne_zero
  --> c : Continuous w;  cd : Continuous (fderiv ℝ w)
  let F (e:ℝ) (x:Space) := ‖x-B‖^2/4/(‖x-B‖^2+e)^2*w x^2
  have F0 (e x) : 0≤F e x := by unfold F; /-> ⊢ 0 ≤ ‖x - B‖ ^ 2 / 4 / (‖x - B‖ ^ 2 + e) ^ 2 * w x ^ 2 -/ positivity
  have k (e:ℝ) (p:0<e) : ∫⁻x,ENNReal.ofReal (F e x)≤ENNReal.ofReal (∫x,G2 w x) := by
    have a:=dvg d s B (fun y=>(1/4)/(y+e)) (fun y=>(-1/4)/(y+e)^2) (fun y h=>((hasDerivAt_const y (1/4:ℝ)).fun_div ((hasDerivAt_id' y).add_const e) (by positivity)).congr_deriv (by ring)) (by fun_prop (disch:=intros;/-> ⊢ (‖x✝ - B‖ ^ 2 + e) ^ 2 ≠ 0 -/ positivity))
    --> a : HI (fun x => ∑ k, ((fderiv ℝ w x) (ee k) + 2 * (1 / 4 / (‖x - B‖ ^ 2 + e)) * (x.ofLp k - B.ofLp k) * w x) ^ 2 + (6 * (1 / 4 / (‖x - B‖ ^ 2 + e)) + 4 * ‖x - B‖ ^ 2 * (-1 / 4 / (‖x - B‖ ^ 2 + e) ^ 2 - (1 / 4 / (‖x - B‖ ^ 2 + e)) ^ 2)) * w x ^ 2) (∫ (x : Space), G2 w x)
    have b:=csi s (F e) (by unfold F; fun_prop (disch:=intros;positivity)) (fun x h _=>by simp [F,h])
    --> b : HI (F e) (∫ (x : Space), F e x)
    rw [←ofReal_integral_eq_lintegral_ofReal b.1 (.of_forall (F0 e))]
    --> ⊢ ENNReal.ofReal (∫ (x : Space), F e x) ≤ ENNReal.ofReal (∫ (x : Space), G2 w x)
    refine ENNReal.ofReal_le_ofReal (b.le a fun x=>le_add_of_nonneg_of_le (by positivity) (mul_le_mul_of_nonneg_right ?_ (sq_nonneg _)))
    --> x : Space
    --> ⊢ ‖x - B‖ ^ 2 / 4 / (‖x - B‖ ^ 2 + e) ^ 2 ≤ 6 * (1 / 4 / (‖x - B‖ ^ 2 + e)) + 4 * ‖x - B‖ ^ 2 * (-1 / 4 / (‖x - B‖ ^ 2 + e) ^ 2 - (1 / 4 / (‖x - B‖ ^ 2 + e)) ^ 2)
    field_simp; /-> ⊢ ‖x - B‖ ^ 2 ≤ (‖x - B‖ ^ 2 + e) * 6 + ‖x - B‖ ^ 2 * (-4 - 1) -/ nlinarith
  have L:∫⁻x,ENNReal.ofReal (F 0 x)≤ENNReal.ofReal (∫x,G2 w x) := by
    refine le_trans (le_of_eq (lintegral_congr_ae ((Measure.ae_ne volume B).mono fun x n=>?_))) ((lintegral_liminf_le (u:=atTop) (f:=fun (n:ℕ) x=>ENNReal.ofReal (F (1/(n+1)) x)) (by unfold F; fun_prop)).trans (liminf_le_of_frequently_le' (.of_forall fun n=>k _ (by positivity))))
    --> x : Space;  n : x ≠ B
    --> ⊢ (fun x => ENNReal.ofReal (F 0 x)) x = liminf (fun i => ENNReal.ofReal (F (1 / (↑i + 1)) x)) atTop
    have:0<‖x-B‖ := norm_pos_iff.2 (sub_ne_zero.2 n)
    have t:ContinuousAt (F · x) 0 := by unfold F; /-> ⊢ ContinuousAt (fun x_1 => ‖x - B‖ ^ 2 / 4 / (‖x - B‖ ^ 2 + x_1) ^ 2 * w x ^ 2) 0 -/ fun_prop (disch:=positivity)
    exact (ENNReal.tendsto_ofReal (t.tendsto.comp tendsto_one_div_add_atTop_nhds_zero_nat)).liminf_eq.symm
  have i:Integrable (F 0) := ⟨Measurable.aestronglyMeasurable (by unfold F; fun_prop),(hasFiniteIntegral_iff_ofReal (.of_forall (F0 0))).2 (L.trans_lt ENNReal.ofReal_lt_top)⟩
  rw [←ofReal_integral_eq_lintegral_ofReal i (.of_forall (F0 0)),ENNReal.ofReal_le_ofReal_iff (integral_nonneg fun x=>by unfold G2; positivity)] at L
  --> L : ∫ (x : Space), F 0 x ≤ ∫ (x : Space), G2 w x
  have b:∀ᵐx,‖(1/‖x-B‖-Numerics.cap ‖x-B‖)*w x^2‖≤0.000001*F 0 x := (Measure.ae_ne volume B).mono fun x n=>by
    --> x : Space;  n : x ≠ B  ⊢ ‖(1 / ‖x - B‖ - Numerics.cap ‖x - B‖) * w x ^ 2‖ ≤ 1e-6 * F 0 x
    have p:0<‖x-B‖ := norm_pos_iff.2 (sub_ne_zero.2 n)
    unfold F Numerics.cap; generalize ‖x-B‖=r at p
    --> r : ℝ;  p : 0 < r
    --> ⊢ ‖(1 / r - 1 / max r 1e-6) * w x ^ 2‖ ≤ 1e-6 * (r ^ 2 / 4 / (r ^ 2 + 0) ^ 2 * w x ^ 2)
    rw [norm_of_nonneg (mul_nonneg (sub_nonneg.2 (one_div_le_one_div_of_le p (le_max_left _ _))) (sq_nonneg _)),←mul_assoc,add_zero]
    --> ⊢ (1 / r - 1 / max r 1e-6) * w x ^ 2 ≤ 1e-6 * (r ^ 2 / 4 / (r ^ 2) ^ 2) * w x ^ 2
    refine mul_le_mul_of_nonneg_right ?_ (sq_nonneg _)
    --> ⊢ 1 / r - 1 / max r 1e-6 ≤ 1e-6 * (r ^ 2 / 4 / (r ^ 2) ^ 2)
    rcases max_choice r 0.000001 with e|e <;> rw [e]
    --> e : max r 1e-6 = r  ⊢ 1 / r - 1 / r ≤ 1e-6 * (r ^ 2 / 4 / (r ^ 2) ^ 2)
    · rw [sub_self]; /-> ⊢ 0 ≤ 1e-6 * (r ^ 2 / 4 / (r ^ 2) ^ 2) -/ positivity
    --> e : max r 1e-6 = 1e-6  ⊢ 1 / r - 1 / 1e-6 ≤ 1e-6 * (r ^ 2 / 4 / (r ^ 2) ^ 2)
    · field_simp; /-> ⊢ r * (1e-6 - r) * 4 ≤ 1e-6 ^ 2 -/ nlinarith [sq_nonneg (2*r-0.000001)]
  refine ⟨_,?_,hI ((i.const_mul _).mono' (Measurable.aestronglyMeasurable (by unfold Numerics.cap; fun_prop)) b)⟩
  --> ⊢ ∫ (x : Space), (1 / ‖x - B‖ - Numerics.cap ‖x - B‖) * w x ^ 2 ≤ 1e-6 * ∫ (x : Space), G2 w x
  refine (le_abs_self _).trans ((norm_integral_le_of_norm_le (i.const_mul _) b).trans ?_)
  --> ⊢ ∫ (x : Space), 1e-6 * F 0 x ≤ 1e-6 * ∫ (x : Space), G2 w x
  rw [integral_const_mul]; /-> ⊢ 1e-6 * ∫ (a : Space), F 0 a ≤ 1e-6 * ∫ (x : Space), G2 w x -/ linarith
def ins (i:Fin 8) (y:Fin 7→Space) (t:Space) : Cf := i.insertNth t y
@[simp] lemma ins1 (i y t) : ins i y t i=t := by simp [ins]
@[simp] lemma ins2 (i y t k) : ins i y t (i.succAbove k)=y k := by simp [ins]
lemma ins3 (i y t s) : update (ins i y t) i s=ins i y s := by simp [ins]
lemma ins4 (i:Fin 8) (x:Cf) (t) : ins i (fun k=>x (i.succAbove k)) t=update x i t := Fin.insertNth_removeNth ..
lemma slc {F:Cf→ℝ} (h:Integrable F) (i) : HI (fun y=>∫t,F (ins i y t)) (∫x,F x) := by
  have:=(hI h).mp _ ((volume_preserving_piFinSuccAbove (fun _=>Space) i).symm _)
  --> this : HI (fun y => F ((MeasurableEquiv.piFinSuccAbove (fun x => Space) i).symm y)) (∫ (x : Cf), F x)
  exact ⟨this.1.integral_prod_right,(integral_prod_symm _ this.1).symm.trans this.2⟩
def ov (f:Space→ℝ) (ψ:Cf→ℝ) (i y) := ∫t,f t*ψ (ins i y t)
lemma pauli {f:Space→ℝ} {ψ:Cf→ℝ} (cf:Continuous f) (sf:HasCompactSupport f) (nf:∫x,f x^2≤1) (st:states.IsState ψ) : (∀i,Integrable fun y=>ov f ψ i y^2)∧∑i,∫y,ov f ψ i y^2≤2 := by
  obtain ⟨d,s,al,n⟩:=st; have c:=d.continuous
  --> d : ContDiff ℝ (↑⊤) ψ;  s : HasCompactSupport ψ;  al : states.Allowed ψ
  --> n : ∫ (x : Fin 8 → Space), ψ x ^ 2 = 1;  c : Continuous ψ
  have co (i) : Continuous (ov f ψ i) := by
    rw [←continuousOn_univ]
    --> ⊢ ContinuousOn (ov f ψ i) Set.univ
    exact continuousOn_integral_of_compact_support sf (Continuous.continuousOn ((cf.comp continuous_snd).mul (c.comp (Continuous.finInsertNth i continuous_snd continuous_fst)))) (fun y t _ h=>by simp [image_eq_zero_of_notMem_tsupport h])
  let A (i:Fin 8) (x:Cf) := f (x i)*ov f ψ i fun k=>x (i.succAbove k)
  have cA (i) : Continuous (A i) := by have:=co i; unfold A; /-> this : Continuous (ov f ψ i)  ⊢ Continuous fun x => f (x i) * ov f ψ i fun k => x (i.succAbove k) -/ fun_prop
  have eA (i x) : A i x=f (x i)*∫t,f t*ψ (update x i t) := by simp only [A,ov,ins4]
  have iA (i y t) : A i (ins i y t)=f t*ov f ψ i y := by simp only [A,ins1,ins2]
  clear_value A
  have sA (i) : HasCompactSupport (A i) := by
    refine .intro ((IsCompact.prod s sf).image (continuous_update i)) fun x h=>?_
    --> x : Cf;  h : x ∉ (fun f => update f.1 i f.2) '' tsupport ψ ×ˢ tsupport f  ⊢ A i x = 0
    rw [eA]; by_cases z:f (x i)=0; /-> z : f (x i) = 0  ⊢ f (x i) * ∫ (t : Space), f t * ψ (update x i t) = 0 -/ simp [z]
    --> z : ¬f (x i) = 0  ⊢ f (x i) * ∫ (t : Space), f t * ψ (update x i t) = 0
    have this (t) : ψ (update x i t)=0 := by by_contra k; /-> k : ¬ψ (update x i t) = 0  ⊢ False -/ exact h ⟨(update x i t,x i),⟨subset_tsupport _ k,subset_tsupport _ z⟩,by simp⟩
    simp [this]
  have I (i) {g:Cf→ℝ} (c:Continuous g) : Integrable fun x=>A i x*g x := ((cA i).mul c).integrable_of_hasCompactSupport (sA i).mul_right
  have a (i) : HI (fun y=>ov f ψ i y^2) (∫x,A i x*ψ x) := (slc (I i c) i).cg (fun y=>by simp only [iA,mul_right_comm _ (ov f ψ i y),integral_mul_const,sq]; rfl) rfl
  have b (i j:Fin 8) (e:i.val<5↔j.val<5) : ∫x,A i x*A j x≤ if i=j then ∫x,A i x*ψ x else 0 := by
    split_ifs with h
    --> h : i = j  ⊢ ∫ (x : Cf), A i x * A j x ≤ ∫ (x : Cf), A i x * ψ x
    · subst h; refine (slc (I i (cA i)) i).le (a i) fun y=>?_
      --> e : ↑i < 5 ↔ ↑i < 5;  y : Fin 7 → Space
      --> ⊢ ∫ (t : Space), A i (ins i y t) * A i (ins i y t) ≤ ov f ψ i y ^ 2
      simp only [iA,←sq,mul_pow,integral_mul_const]; /-> ⊢ (∫ (a : Space), f a ^ 2) * ov f ψ i y ^ 2 ≤ ov f ψ i y ^ 2 -/ exact mul_le_of_le_one_left (sq_nonneg _) nf
    --> h : ¬i = j  ⊢ ∫ (x : Cf), A i x * A j x ≤ 0
    refine (slc (I i (cA j)) i).le (g:=fun _=>0) (by simp [HI]) fun y=>le_of_eq ?_
    --> y : Fin 7 → Space  ⊢ ∫ (t : Space), A i (ins i y t) * A j (ins i y t) = 0
    let x:=ins i y 0
    let F (t u:Space) := f t*(f u*ψ (update (update x i t) j u))
    have an (t u) : F t u= -F u t := by
      have:update (update x i t) j u=update (update x i u) j t∘Equiv.swap i j := by
        funext k; simp only [comp,Equiv.swap_apply_def,update_apply]; /-> k : Fin 8  ⊢ (if k = j then u else if k = i then t else x k) = if (if k = i then j else if k = j then i else k) = j then t else if (if k = i then j else if k = j then i else k) = i then u else x (if k = i then j else if k = j then i else k) -/ grind
      simp only [F]; rw [this,al.1 i j h e]; /-> ⊢ f t * (f u * -ψ (update (update x i u) j t)) = -(f u * (f t * ψ (update (update x i u) j t))) -/ ring
    have sw:=integral_integral_swap_of_hasCompactSupport (μ:=volume) (ν:=volume) (f:=F) (by unfold F uncurry; fun_prop) (.intro (IsCompact.prod sf sf) fun p h=>by
      --> p : Space × Space;  h : p ∉ tsupport f ×ˢ tsupport f  ⊢ uncurry F p = 0
      rcases not_and_or.1 h with h|h <;> simp [F,uncurry,image_eq_zero_of_notMem_tsupport h])
    --> sw : ∫ (x : Space) (y : Space), F x y = ∫ (y : Space) (x : Space), F x y
    conv_rhs at sw => enter [2,u,2,t]; rw [an]
    --> sw : ∫ (x : Space) (y : Space), F x y = ∫ (u : Space) (t : Space), -F u t
    simp only [integral_neg] at sw
    --> sw : ∫ (x : Space) (y : Space), F x y = -∫ (x : Space) (y : Space), F x y
    have this (t) : A i (ins i y t)*A j (ins i y t)=ov f ψ i y*f (x j)*∫u,F t u := by
      rw [iA,eA,←ins3 i y 0 t,update_of_ne (Ne.symm h)]; simp only [F,integral_const_mul,x]; /-> ⊢ f t * ov f ψ i y * (f (ins i y 0 j) * ∫ (t_1 : Space), f t_1 * ψ (update (update (ins i y 0) i t) j t_1)) = ov f ψ i y * f (ins i y 0 j) * (f t * ∫ (t_1 : Space), f t_1 * ψ (update (update (ins i y 0) i t) j t_1)) -/ ring
    simp only [this,integral_const_mul]; /-> ⊢ ov f ψ i y * f (x j) * ∫ (a : Space) (u : Space), F a u = 0 -/ exact mul_eq_zero_of_right _ (by linarith)
  have B (S:Finset (Fin 8)) (h:∀i∈S,∀j∈S,(i.val<5↔j.val<5)) : ∑i∈S,∫y,ov f ψ i y^2≤1 := by
    have p:=(((csi s fun x=>ψ x^2).sub ((HI.sum S fun i _=>hI (I i c)).mul 2)).add (HI.sum S fun i _=>HI.sum S fun j _=>hI (I i (cA j)))).nn fun x=>by
      --> x : Fin 8 → Space  ⊢ 0 ≤ ψ x ^ 2 - 2 * ∑ i ∈ S, A i x * ψ x + ∑ i ∈ S, ∑ i_1 ∈ S, A i x * A i_1 x
      rw [←Finset.sum_mul_sum,←Finset.sum_mul (a:=ψ x)]; /-> ⊢ 0 ≤ ψ x ^ 2 - 2 * ((∑ i ∈ S, A i x) * ψ x) + (∑ i ∈ S, A i x) * ∑ j ∈ S, A j x -/ linarith [sq_nonneg (ψ x-∑i∈S,A i x)]
    --> p : 0 ≤ ((∫ (x : Fin 8 → Space), ψ x ^ 2) - 2 * ∑ i ∈ S, ∫ (x : Cf), A i x * ψ x) + ∑ i ∈ S, ∑ i_1 ∈ S, ∫ (x : Fin 8 → Space), A i x * A i_1 x
    have q:∑i∈S,∑j∈S,∫x,A i x*A j x≤∑i∈S,∫x,A i x*ψ x := Finset.sum_le_sum fun i p=>(Finset.sum_le_sum fun j q=>b i j (h i p j q)).trans (by simp [p])
    simp only [(a _).2]; /-> ⊢ ∑ x ∈ S, ∫ (x_1 : Cf), A x x_1 * ψ x_1 ≤ 1 -/ linarith
  refine ⟨fun i=>(a i).1,?_⟩
  --> ⊢ ∑ i, ∫ (y : Fin 7 → Space), ov f ψ i y ^ 2 ≤ 2
  rw [←Finset.sum_filter_add_sum_filter_not _ fun i:Fin 8=>i.val<5]
  --> ⊢ (∑ x with ↑x < 5, ∫ (y : Fin 7 → Space), ov f ψ x y ^ 2) + ∑ x with ¬↑x < 5, ∫ (y : Fin 7 → Space), ov f ψ x y ^ 2 ≤ 2
  exact (add_le_add (B _ (by decide)) (B _ (by decide))).trans (by norm_num)
lemma cint {ψ:Cf→ℝ} (c:Continuous ψ) (s:HasCompactSupport ψ) : (∀i B,Integrable fun x:Cf=>1/‖x i-B‖*ψ x^2)∧∀i j,Integrable fun x:Cf=>1/‖x i-x j‖*ψ x^2 := by
  have p (x:Cf) : (∏k,gs 1 0 (x k))≠0 := by unfold gs; /-> ⊢ ∏ k, rexp (-‖x k - 0‖ ^ 2 / 1) / √(π * 1) ^ 3 ≠ 0 -/ positivity
  have K (F:Cf→ℝ) (i:Integrable fun x:Cf=>(∏k,gs 1 0 (x k))*F x) : Integrable fun x=>F x*ψ x^2 := by
    have c:Continuous fun x:Cf=>ψ x^2/∏k,gs 1 0 (x k) := Continuous.div (by fun_prop) (by unfold gs; fun_prop) p
    obtain ⟨C,h⟩:=c.bounded_above_of_compact_support (.intro s fun x h=>by simp [image_eq_zero_of_notMem_tsupport h])
    --> C : ℝ;  h : ∀ (x : Cf), ‖ψ x ^ 2 / ∏ k, gs 1 0 (x k)‖ ≤ C
    exact (i.mul_bdd c.aestronglyMeasurable (.of_forall h)).congr (.of_forall fun x=>by have:=p x; dsimp only; /-> x : Cf;  this : ∏ k, gs 1 0 (x k) ≠ 0  ⊢ (∏ k, gs 1 0 (x k)) * F x * (ψ x ^ 2 / ∏ k, gs 1 0 (x k)) = F x * ψ x ^ 2 -/ field_simp)
  refine ⟨fun i B=>K _ ?_,fun i j=>K _ ?_⟩
  --> i : Fin 8;  B : Space  ⊢ Integrable (fun x => (∏ k, gs 1 0 (x k)) * (1 / ‖x i - B‖)) volume
  · refine (Integrable.fintype_prod (μ:=fun _=>volume) (f:=fun k x=>gs 1 0 x*if k=i then 1/‖x-B‖ else 1) fun k=>?_).congr (.of_forall fun x=>by dsimp only; rw [Finset.prod_mul_distrib]; /-> x : Fin 8 → Space  ⊢ ((∏ x_1, gs 1 0 (x x_1)) * ∏ x_1, if x_1 = i then 1 / ‖x x_1 - B‖ else 1) = … -/ simp)
    --> k : Fin 8  ⊢ Integrable (fun x => gs 1 0 x * if k = i then 1 / ‖x - B‖ else 1) volume
    split_ifs; exact (gC one_pos _ _).1; /-> h✝ : ¬k = i  ⊢ Integrable (fun x => gs 1 0 x * 1) volume -/ exact (gsi one_pos _).1.mul_const 1
  --> i j : Fin 8  ⊢ Integrable (fun x => (∏ k, gs 1 0 (x k)) * (1 / ‖x i - x j‖)) volume
  · by_cases n:i=j; /-> n : i = j -/ simp [n]
    --> n : ¬i = j
    exact (two n (F:=fun p=>1/‖p.1-p.2‖) (fun _=>gs 1 0) (fun _=>gsi one_pos 0) ((gE one_pos one_pos 0 0).cg (fun x=>by rw [norm_sub_rev,mul_assoc]) rfl)).1
def Vn (x:Space) := 7*(1/‖x-ax (-0.639)‖)+2*(1/‖x-ax 2.235‖)
lemma many (hq:∀k<Numerics.nq,0<Numerics.qw k) (U:Space→ℝ) (cU:Continuous U) (hU:∀x,∃s>0,U x≤uu s x) (f:ℕ→Space→ℝ) (hf:∀k<2,Continuous (f k)∧HasCompactSupport (f k)∧∫x,f k x^2≤1) {a b e:ℝ} (a0:0≤a) (b0:0≤b)
    (H:∀w,ContDiff ℝ 1 w→HasCompactSupport w→0≤(∫x,1/2*G2 w x+(U x-Vn x-e)*w x^2)+a*(∫x,f 0 x*w x)^2+b*(∫x,f 1 x*w x)^2) {ψ} (st:states.IsState ψ) : 8*e-2*a-2*b-Numerics.EH+14/2.874≤ states.energy ψ := by
  have P (k h):=pauli (hf k h).1 (hf k h).2.1 (hf k h).2.2 st
  --> P : ∀ k < 2, (∀ (i : Fin 8), Integrable (fun y => ov (f k) ψ i y ^ 2) volume) ∧ ∑ i, ∫ (y : Fin 7 → Space), ov (f k) ψ i y ^ 2 ≤ 2
  have p:=P 0 (by simp); have q:=P 1 (by simp)
  --> p : (∀ (i : Fin 8), Integrable (fun y => ov (f 0) ψ i y ^ 2) volume) ∧ ∑ i, ∫ (y : Fin 7 → Space), ov (f 0) ψ i y ^ 2 ≤ 2
  --> q : (∀ (i : Fin 8), Integrable (fun y => ov (f 1) ψ i y ^ 2) volume) ∧ ∑ i, ∫ (y : Fin 7 → Space), ov (f 1) ψ i y ^ 2 ≤ 2
  obtain ⟨d,s,al,n⟩:=st; have c:=d.continuous; have cd:=d.continuous_fderiv (by simp)
  --> d : ContDiff ℝ (↑⊤) ψ;  s : HasCompactSupport ψ;  al : states.Allowed ψ
  --> n : ∫ (x : Fin 8 → Space), ψ x ^ 2 = 1;  c : Continuous ψ;  cd : Continuous (fderiv ℝ ψ)
  obtain ⟨i1,i2⟩:=cint c s
  --> i1 : ∀ (i : Fin 8) (B : Space), Integrable (fun x => 1 / ‖x i - B‖ * ψ x ^ 2) volume
  --> i2 : ∀ (i j : Fin 8), Integrable (fun x => 1 / ‖x i - x j‖ * ψ x ^ 2) volume
  have N:=(csi s fun x=>ψ x^2).cg (fun _=>rfl) n
  --> N : HI (fun x => ψ x ^ 2) 1
  let F (i:Fin 8) (x:Cf) := 1/2*(∑k,fderiv ℝ ψ x (Pi.single i (ee k))^2)+(U (x i)-Vn (x i)-e)*ψ x^2
  have I (i) : Integrable (F i) := ((((csi s fun x=>1/2*(∑k,fderiv ℝ ψ x (Pi.single i (ee k))^2)+(U (x i)-e)*ψ x^2).sub ((hI (i1 i (ax (-0.639)))).mul 7)).sub ((hI (i1 i (ax 2.235))).mul 2)).cg (fun x=>by unfold F Vn; ring) rfl).1
  have L (i):=(((slc (I i) i).add ((hI (p.1 i)).mul a)).add ((hI (q.1 i)).mul b)).nn fun y=>by
    --> i : Fin 8;  y : Fin 7 → Space
    --> ⊢ 0 ≤ (∫ (t : Space), F i (ins i y t)) + a * ov (f 0) ψ i y ^ 2 + b * ov (f 1) ψ i y ^ 2
    have u:ins i y=update (ins i y 0) i := funext fun t=>(ins3 ..).symm
    have dw:ContDiff ℝ 1 fun t=>ψ (ins i y t) := by rw [u]; /-> ⊢ ContDiff ℝ 1 fun t => ψ (update (ins i y 0) i t) -/ exact (d.of_le (by simp)).comp (contDiff_update _ _ _)
    have D (t v) : fderiv ℝ (fun t=>ψ (ins i y t)) t v=fderiv ℝ ψ (ins i y t) (Pi.single i v) := by
      refine (dline (dw.differentiable one_ne_zero) t v).unique ?_
      --> ⊢ HasDerivAt (fun t_1 => ψ (ins i y (t + t_1 • v))) ((fderiv ℝ ψ (ins i y t)) (Pi.single i v)) 0
      have this (r:ℝ) : ins i y (t+r•v)=ins i y t+r•(Pi.single i v:Cf) := by
        rw [funext_iff,Fin.forall_iff_succAbove i]; /-> ⊢ ins i y (t + r • v) i = (ins i y t + r • Pi.single i v) i ∧ ∀ (i_1 : Fin 7), ins i y (t + r • v) (i.succAbove i_1) = (ins i y t + r • Pi.single i v) (i.succAbove i_1) -/ simp
      simp only [this]; /-> ⊢ HasDerivAt (fun t_1 => ψ (ins i y t + t_1 • Pi.single i v)) ((fderiv ℝ ψ (ins i y t)) (Pi.single i v)) 0 -/ exact dline (d.differentiable (by simp)) _ _
    simpa only [F,G2,D,ins1,ov,ee] using H _ dw (.intro (IsCompact.image s (continuous_apply i)) fun t h=>image_eq_zero_of_notMem_tsupport (f:=ψ) fun k=>h ⟨_,k,ins1 ..⟩)
  --> L : ∀ (i : Fin 8), 0 ≤ ((∫ (x : Cf), F i x) + a * ∫ (x : Fin 7 → Space), ov (f 0) ψ i x ^ 2) + b * ∫ (x : Fin 7 → Space), ov (f 1) ψ i x ^ 2
  have R:=hI ((((HI.sum Finset.univ fun i _=>HI.sum Finset.univ fun j _=>hI (i2 i j)).mul (1/2)).sub (csi s fun x=>(∑i,U (x i)-Numerics.EH)*ψ x^2)).cg (g:=fun x=>((∑i,∑j,1/‖x i-x j‖)/2-(∑i,U (x i)-Numerics.EH))*ψ x^2) (fun x=>by simp only [←Finset.sum_mul]; ring) rfl).1
  --> R : HI (fun x => ((∑ i, ∑ j, 1 / ‖x i - x j‖) / 2 - (∑ i, U (x i) - Numerics.EH)) * ψ x ^ 2) (∫ (x : Fin 8 → Space), ((∑ i, ∑ j, 1 / ‖x i - x j‖) / 2 - (∑ i, U (x i) - Numerics.EH)) * ψ x ^ 2)
  have inj:∀ᵐx:Cf,∀i j,i≠j→x i≠x j := by
    simp only [ae_all_iff]; intro i j h
    --> i j : Fin 8;  h : i ≠ j  ⊢ ∀ᵐ (a : Cf), a i ≠ a j
    have:=Measure.addHaar_submodule (volume:Measure Cf) (LinearMap.eqLocus (LinearMap.proj i:Cf→ₗ[ℝ]Space) (LinearMap.proj j)) (fun e=>by
      --> H : ∀ (w : Space → ℝ), ContDiff ℝ 1 w → HasCompactSupport w → 0 ≤ (∫ (x : Space), 1 / 2 * G2 w x + (U x - Vn x - e✝) * w x ^ 2) + … + …
      --> e : (LinearMap.proj i).eqLocus (LinearMap.proj j) = ⊤  ⊢ False
      have:=Submodule.eq_top_iff'.1 e (Pi.single i (ee 0)); /-> this : Pi.single i (ee 0) ∈ (LinearMap.proj i).eqLocus (LinearMap.proj j) -/ simp [h.symm] at this)
    --> this : volume ↑((LinearMap.proj i).eqLocus (LinearMap.proj j)) = 0
    exact measure_eq_zero_iff_ae_notMem.1 this
  have R0:0≤∫x:Cf,((∑i,∑j,1/‖x i-x j‖)/2-(∑i,U (x i)-Numerics.EH))*ψ x^2 := by
    choose σ p l using hU
    --> σ : Space → ℝ;  p : ∀ (x : Space), σ x > 0;  l : ∀ (x : Space), U x ≤ uu (σ x) x
    exact integral_nonneg_of_ae (inj.mono fun x h=>mul_nonneg (sub_nonneg.2 ((sub_le_sub_right (Finset.sum_le_sum fun i _=>l (x i)) _).trans (ons hq x h _ fun i=>p _))) (sq_nonneg _))
  have E:states.energy ψ=_:=((((HI.sum Finset.univ fun i _=>hI (I i)).add R).add (N.mul (8*e-Numerics.EH+14/2.874))).cg (fun x=>by
    --> x : Cf
    --> ⊢ ∑ i, F i x + ((∑ i, ∑ j, 1 / ‖x i - x j‖) / 2 - (∑ i, U (x i) - Numerics.EH)) * ψ x ^ 2 + (8 * e - Numerics.EH + 14 / 2.874) * ψ x ^ 2 = kinetic states.mass ψ x + states.potential x * ψ x ^ 2
    simp only [pot,kinetic,show ∀i,states.mass i=1 from fun _=>rfl,F,Vn,Finset.sum_add_distrib,Finset.sum_sub_distrib,←Finset.sum_mul,←Finset.mul_sum,←Finset.sum_div,Finset.sum_const,Finset.card_univ,Fintype.card_fin,ee]; ring) rfl).2
  --> E : states.energy ψ = ((∑ i, ∫ (x : Cf), F i x) + ∫ (x : Fin 8 → Space), ((∑ i, ∑ j, 1 / ‖x i - x j‖) / 2 - (∑ i, U (x i) - Numerics.EH)) * ψ x ^ 2) + (8 * e - Numerics.EH + 14 / 2.874) * 1
  have T:=Finset.sum_nonneg (s:=Finset.univ) fun i _=>L i
  --> T : 0 ≤ ∑ i, (((∫ (x : Cf), F i x) + a * ∫ (x : Fin 7 → Space), ov (f 0) ψ i x ^ 2) + b * ∫ (x : Fin 7 → Space), ov (f 1) ψ i x ^ 2)
  simp only [Finset.sum_add_distrib,←Finset.mul_sum] at T
  --> T : 0 ≤ ((∑ x, ∫ (x_1 : Cf), F x x_1) + a * ∑ i, …) + b * ∑ i, …
  linarith [mul_le_mul_of_nonneg_left p.2 a0,mul_le_mul_of_nonneg_left q.2 b0]
end
noncomputable section
open MeasureTheory Real Set Numerics
lemma cover (r:ℕ→ℝ) (n) (t) (a:r 0≤t) (b:t<r n) : ∃k<n,t∈Icc (r k) (r (k+1)) := by
  induction n with
  --> b : t < r 0  ⊢ ∃ k < 0, t ∈ Icc (r k) (r (k + 1))
  | zero => linarith
  | succ n ih =>
    --> ih : t < r n → ∃ k < n, t ∈ Icc (r k) (r (k + 1));  b : t < r (n + 1)
    --> ⊢ ∃ k < n + 1, t ∈ Icc (r k) (r (k + 1))
    rcases lt_or_ge t (r n) with h|h
    --> h : t < r n
    · exact (ih h).imp fun k h=>⟨by omega,h.2⟩
    --> h : r n ≤ t
    · exact ⟨n,by omega,h,b.le⟩
def tt (k:ℕ) (r:ℝ) := (r-rr k)/(rr (k+1)-rr k)
def PL (v:ℕ→ℝ) (r:ℝ) := v 0+∑k∈Finset.range nr,(v (k+1)-v k)*max 0 (min 1 (tt k r))
def li (v:ℕ→ℝ) (k r) := v k+(v (k+1)-v k)*tt k r
@[fun_prop] lemma PLc (v) : Continuous (PL v) := by unfold PL tt; /-> ⊢ Continuous fun r => v 0 + ∑ k ∈ Finset.range nr, (v (k + 1) - v k) * max 0 (min 1 ((r - rr k) / (rr (k + 1) - rr k))) -/ fun_prop
@[fun_prop] lemma capc : Continuous cap := by unfold cap; /-> ⊢ Continuous fun r => 1 / max r 1e-6 -/ fun_prop (disch:=intros;/-> x✝ : ℝ  ⊢ max x✝ 1e-6 ≠ 0 -/ positivity)
lemma cap0 (r) : 0≤cap r := by unfold cap; /-> ⊢ 0 ≤ 1 / max r 1e-6 -/ positivity
lemma capm {r s} (h:r≤ s) : cap s≤cap r := by unfold cap; /-> ⊢ 1 / max s 1e-6 ≤ 1 / max r 1e-6 -/ gcongr
lemma cap1 (r) : r*cap r≤1 := by rw [cap,mul_one_div,div_le_one (by positivity)]; /-> ⊢ r ≤ max r 1e-6 -/ simp
lemma lid (v k r) : HasDerivAt (li v k) ((v (k+1)-v k)/(rr (k+1)-rr k)) r := (((((hasDerivAt_id' r).sub_const _).div_const _).const_mul _).const_add _).congr_deriv (by ring)
def fg (a r) := PL (ff a) r/max r (rr 1)
variable (hr:∀k<nr,rr k<rr (k+1))
include hr
lemma rm {i j} (h:i≤j) (k:j≤nr) : rr i≤rr j := by
  induction j,h using Nat.le_induction with
  --> k : i ≤ nr  ⊢ rr i ≤ rr i
  | base => rfl
  --> ih : j ≤ nr → rr i ≤ rr j;  k : j + 1 ≤ nr  ⊢ rr i ≤ rr (j + 1)
  | succ j h ih => exact (ih (by omega)).trans (hr j k).le
lemma tt1 {k r} (h:k<nr) (l:rr (k+1)≤r) : max 0 (min 1 (tt k r))=1 := by
  rw [min_eq_left (b:=tt k r) ((one_le_div (sub_pos.2 (hr k h))).2 (by linarith) : 1≤tt k r)]; /-> ⊢ max 0 1 = 1 -/ simp
lemma ttb {k r} (h:k<nr) (m:r∈Icc (rr k) (rr (k+1))) : 0≤tt k r∧tt k r≤1 :=
  ⟨div_nonneg (sub_nonneg.2 m.1) (sub_pos.2 (hr k h)).le,(div_le_one (sub_pos.2 (hr k h))).2 (by linarith [m.2])⟩
lemma PLe {k r} (h:k<nr) (m:r∈Icc (rr k) (rr (k+1))) (v) : PL v r=li v k r := by
  have b:=ttb hr h m
  --> b : 0 ≤ tt k r ∧ tt k r ≤ 1
  rw [PL,←Finset.sum_subset (Finset.range_mono (show k+1≤nr from h)),Finset.sum_range_succ,Finset.sum_congr rfl (g:=fun k=>v (k+1)-v k),Finset.sum_range_sub,min_eq_right b.2,max_eq_right b.1,li]; /-> ⊢ v 0 + (v k - v 0 + (v (k + 1) - v k) * tt k r) = v k + (v (k + 1) - v k) * tt k r -/ ring
  --> ⊢ ∀ x ∈ Finset.range k, (v (x + 1) - v x) * max 0 (min 1 (tt x r)) = v (x + 1) - v x
  · intro j l; simp at l; /-> j : ℕ;  l : j < k  ⊢ (v (j + 1) - v j) * max 0 (min 1 (tt j r)) = v (j + 1) - v j -/ rw [tt1 hr (by omega) ((rm hr l h.le).trans m.1),mul_one]
  --> ⊢ ∀ x ∈ Finset.range nr, x ∉ Finset.range (k + 1) → (v (x + 1) - v x) * max 0 (min 1 (tt x r)) = 0
  · intro j l n; simp at l n
    --> j : ℕ;  l : j < nr;  n : k < j  ⊢ (v (j + 1) - v j) * max 0 (min 1 (tt j r)) = 0
    have:tt j r≤0 := div_nonpos_of_nonpos_of_nonneg (sub_nonpos.2 (m.2.trans (rm hr n l.le))) (sub_pos.2 (hr j l)).le
    rw [max_eq_left (min_le_of_right_le this),mul_zero]
lemma PLf {r} (h:rr nr≤r) (v) : PL v r=v nr := by
  rw [PL,Finset.sum_congr rfl (g:=fun k=>v (k+1)-v k),Finset.sum_range_sub]; /-> ⊢ v 0 + (v nr - v 0) = v nr -/ ring
  --> ⊢ ∀ x ∈ Finset.range nr, (v (x + 1) - v x) * max 0 (min 1 (tt x r)) = v (x + 1) - v x
  intro j l; simp at l; /-> j : ℕ;  l : j < nr  ⊢ (v (j + 1) - v j) * max 0 (min 1 (tt j r)) = v (j + 1) - v j -/ rw [tt1 hr l ((rm hr l le_rfl).trans h),mul_one]
lemma PLn (v) : ∫r in rr 0..rr nr,PL v r^2=∑k∈Finset.range nr,(rr (k+1)-rr k)*(v k^2+v k*v (k+1)+v (k+1)^2)/3 := by
  rw [←intervalIntegral.sum_integral_adjacent_intervals (fun _ _=>by ii)]
  --> ⊢ ∑ k ∈ Finset.range nr, ∫ (x : ℝ) in rr k..rr (k + 1), PL v x ^ 2 = …
  refine Finset.sum_congr rfl fun k h=>?_; simp at h
  --> k : ℕ;  h : k < nr
  --> ⊢ ∫ (x : ℝ) in rr k..rr (k + 1), PL v x ^ 2 = (rr (k + 1) - rr k) * (v k ^ 2 + v k * v (k + 1) + v (k + 1) ^ 2) / 3
  have p:=(sub_pos.2 (hr k h)).ne'
  --> p : rr (k + 1) - rr k ≠ 0
  have d (r) : HasDerivAt (tt k) _ r := ((hasDerivAt_id' r).sub_const _).div_const _
  --> d : ∀ (r : ℝ), HasDerivAt (tt k) (1 / (rr (k + 1) - rr k)) r
  rw [intervalIntegral.integral_eq_sub_of_hasDerivAt (fun r m=>(((((d r).const_mul (v k^2)).fun_add (((d r).fun_pow 2).const_mul (v k*(v (k+1)-v k)))).fun_add (((d r).fun_pow 3).const_mul ((v (k+1)-v k)^2/3))).const_mul (rr (k+1)-rr k)).congr_deriv ?_) (by ii)]
  --> ⊢ (rr (k + 1) - rr k) * (v k ^ 2 * tt k (rr (k + 1)) + v k * (v (k + 1) - v k) * tt k (rr (k + 1)) ^ 2 + (v (k + 1) - v k) ^ 2 / 3 * tt k (rr (k + 1)) ^ 3) - (rr (k + 1) - rr k) * (v k ^ 2 * tt k (rr k) + v k * (v (k + 1) - v k) * tt k (rr k) ^ 2 + (v (k + 1) - v k) ^ 2 / 3 * tt k (rr k) ^ 3) = …
  · simp only [tt,div_self p]; /-> ⊢ (rr (k + 1) - rr k) * (v k ^ 2 * 1 + v k * (v (k + 1) - v k) * 1 ^ 2 + (v (k + 1) - v k) ^ 2 / 3 * 1 ^ 3) - (rr (k + 1) - rr k) * (v k ^ 2 * ((rr k - rr k) / (rr (k + 1) - rr k)) + v k * (v (k + 1) - v k) * ((rr k - rr k) / (rr (k + 1) - rr k)) ^ 2 + (v (k + 1) - v k) ^ 2 / 3 * ((rr k - rr k) / (rr (k + 1) - rr k)) ^ 3) = … -/ ring
  --> r : ℝ;  m : r ∈ uIcc (rr k) (rr (k + 1))
  --> ⊢ (rr (k + 1) - rr k) * (v k ^ 2 * (1 / (rr (k + 1) - rr k)) + v k * (v (k + 1) - v k) * (↑2 * tt k r ^ (2 - 1) * (1 / (rr (k + 1) - rr k))) + (v (k + 1) - v k) ^ 2 / 3 * (↑3 * tt k r ^ (3 - 1) * (1 / (rr (k + 1) - rr k)))) = PL v r ^ 2
  · rw [uIcc_of_le (hr k h).le] at m; rw [PLe hr h m,li]; norm_num; field_simp; /-> m : r ∈ Icc (rr k) (rr (k + 1))  ⊢ v k * (v k + (v (k + 1) - v k) * 2 * tt k r) + (v (k + 1) - v k) ^ 2 * tt k r ^ 2 = (v k + (v (k + 1) - v k) * tt k r) ^ 2 -/ ring
variable (r0:rr 0=0) (rn:rr nr=10)
include r0 rn
lemma nrp : 0<nr := Nat.pos_of_ne_zero fun h=>by rw [h] at rn; /-> rn : rr 0 = 10  ⊢ False -/ linarith
lemma fgc (a) : Continuous (fg a) := by
  have:0<rr 1 := r0 ▸ hr 0 (nrp hr r0 rn)
  unfold fg; /-> ⊢ Continuous fun r => PL (ff a) r / max r (rr 1) -/ fun_prop (disch:=intros;/-> x✝ : ℝ  ⊢ max x✝ (rr 1) ≠ 0 -/ positivity)
lemma fge {a} (h:ff a 0=0) (k:ff a 1=0) (r) (p:0≤r) : r*fg a r=PL (ff a) r := by
  unfold fg; rcases le_or_gt r (rr 1) with l|l
  --> l : r ≤ rr 1  ⊢ r * (PL (ff a) r / max r (rr 1)) = PL (ff a) r
  · simp [PLe hr (nrp hr r0 rn) ⟨r0.trans_le p,l⟩,li,h,k]
  --> l : rr 1 < r  ⊢ r * (PL (ff a) r / max r (rr 1)) = PL (ff a) r
  · have:0<r := by linarith [hr 0 (nrp hr r0 rn)]
    rw [max_eq_left l.le]; /-> ⊢ r * (PL (ff a) r / r) = PL (ff a) r -/ field_simp
lemma ricc (c:ℕ) (a b:ℝ) (fn:∀a<2,ff a nr=0) (hf:∀a<2,∀r,0≤r→ r*fg a r=PL (ff a) r)
    (H:∀k<nr,∀s<2,∀t<2,psd 4 fun i j=>RM c k (k+s) (k+t) (if i<j then 4*i+j else 4*j+i))
    (he:QQ c nr 0=0∧QQ c nr 1=0∧QQ c nr 2=0∧QQ c nr 4=0∧QQ c nr 3= -a∧QQ c nr 5= -b) (wn:WW nr=0.75) (M) (hM:10≤M) :
    Rad (fun r=>PL WW r-7*cap r+c*0.999982*cap r^2) fg a b M := by
  intro w v d cv z
  --> w v : ℝ → ℝ;  d : ∀ (r : ℝ), HasDerivAt w (v r) r;  cv : Continuous v;  z : w M = 0
  --> ⊢ 0 ≤ (∫ (r : ℝ) in 0..M, r ^ 2 * (0.499991 * v r ^ 2 + … r * w r ^ 2)) + a * (∫ (r : ℝ) in 0..M, r ^ 2 * (fg 0 r * w r)) ^ 2 + b * (∫ (r : ℝ) in 0..M, r ^ 2 * (fg 1 r * w r)) ^ 2
  have cw:Continuous w := continuous_iff_continuousAt.2 fun x=>(d x).continuousAt
  let u (r) := r*w r
  let p (r) := w r+r*v r
  have cu:Continuous u := by fun_prop
  have du (r) : HasDerivAt u (p r) r := ((hasDerivAt_id' r).fun_mul (d r)).congr_deriv (by simp [p])
  let I (a r) := ∫t in 0..r,PL (ff a) t*u t
  have dI (a r) : HasDerivAt (I a) (PL (ff a) r*u r) r := (((PLc _).mul cu).integral_hasStrictDerivAt 0 r).hasDerivAt
  let e (r) := 0.499991*p r^2+(PL WW r-7*cap r+c*0.999982*cap r^2)*u r^2
  have ce:Continuous e := by unfold e p; /-> ⊢ Continuous fun r => 0.499991 * (w r + r * v r) ^ 2 + (PL WW r - 7 * cap r + ↑c * 0.999982 * cap r ^ 2) * u r ^ 2 -/ fun_prop
  let Z (q:ℕ→ℝ) (r) := q 0*(u r*u r)+q 3*(I 0 r*I 0 r)+q 5*(I 1 r*I 1 r)+2*(q 1*(u r*I 0 r)+q 2*(u r*I 1 r)+q 4*(I 0 r*I 1 r))
  have K (k) (h:k<nr) : Z (QQ c (k+1)) (rr (k+1))-Z (QQ c k) (rr k)≤∫r in rr k..rr (k+1),e r := by
    have l (i r) : HasDerivAt (li (QQ c · i) k) (dQ c k i) r := lid _ k r
    have D (r):=((((l 0 r).fun_mul ((du r).fun_mul (du r))).fun_add ((l 3 r).fun_mul ((dI 0 r).fun_mul (dI 0 r)))).fun_add ((l 5 r).fun_mul ((dI 1 r).fun_mul (dI 1 r)))).fun_add (((((l 1 r).fun_mul ((du r).fun_mul (dI 0 r))).fun_add ((l 2 r).fun_mul ((du r).fun_mul (dI 1 r)))).fun_add ((l 4 r).fun_mul ((dI 0 r).fun_mul (dI 1 r)))).const_mul 2)
    refine le_trans (le_of_eq ?_) (intervalIntegral.sub_le_integral_of_hasDeriv_right_of_le (hr k h).le (fun t _=>(D t).continuousAt.continuousWithinAt) (fun t _=>(D t).hasDerivWithinAt) ce.integrableOn_Icc fun r m=>?_)
    · simp [Z,li,tt,div_self (sub_pos.2 (hr k h)).ne']
    --> r : ℝ;  m : r ∈ Ioo (rr k) (rr (k + 1))  ⊢ (long)
    have m:=Ioo_subset_Icc_self m
    --> m : r ∈ Icc (rr k) (rr (k + 1))  ⊢ (long)
    obtain ⟨t0,t1⟩:=ttb hr h m; rw [←sub_nonneg] at t1
    --> t0 : 0 ≤ tt k r;  t1 : 0 ≤ 1 - tt k r  ⊢ (long)
    have q (s t:Fin 2):=H k h s s.2 t t.2 fun i=>if i=0 then u r else if i=1 then I 0 r else if i=2 then I 1 r else p r
    --> q : ∀ (s t : Fin 2), 0 ≤ ∑ i ∈ Finset.range 4, ∑ j ∈ Finset.range 4, (if i = 0 then u r else if i = 1 then I 0 r else if i = 2 then I 1 r else p r) * (fun i j => RM c k (k + ↑s) (k + ↑t) (if i < j then 4 * i + j else 4 * j + i)) i j * if j = 0 then u r else if j = 1 then I 0 r else if j = 2 then I 1 r else p r
    --> ⊢ (long)
    have Q:=add_nonneg (mul_nonneg t1 (add_nonneg (mul_nonneg t1 (q 0 0)) (mul_nonneg t0 (q 0 1)))) (mul_nonneg t0 (add_nonneg (mul_nonneg t1 (q 1 0)) (mul_nonneg t0 (q 1 1))))
    simp [Finset.sum_range_succ,RM] at Q
    simp only [e,PLe hr h m,li]
    linarith [mul_le_mul_of_nonneg_right (capm m.1) (sq_nonneg (u r)),mul_le_mul_of_nonneg_right (pow_le_pow_left₀ (cap0 _) (capm m.2) 2) (by positivity:0≤(c:ℝ)*u r^2)]
  have S:=Finset.sum_le_sum fun k h=>K k (Finset.mem_range.1 h)
  --> S : ∑ i ∈ Finset.range nr, (Z (QQ c (i + 1)) (rr (i + 1)) - Z (QQ c i) (rr i)) ≤ ∑ i ∈ Finset.range nr, ∫ (r : ℝ) in rr i..rr (i + 1), e r
  rw [Finset.sum_range_sub fun k=>Z (QQ c k) (rr k),intervalIntegral.sum_integral_adjacent_intervals fun _ _=>ce.intervalIntegrable _ _,r0,rn] at S
  --> S : Z (QQ c nr) 10 - Z (QQ c 0) 0 ≤ ∫ (x : ℝ) in 0..10, e x
  have z0:Z (QQ c 0) 0=0 := by simp [Z,I,u]
  rw [z0] at S; simp only [Z,he] at S
  --> S : 0 * (u 10 * u 10) + -a * (I 0 10 * I 0 10) + -b * (I 1 10 * I 1 10) + 2 * (0 * (u 10 * I 0 10) + 0 * (u 10 * I 1 10) + 0 * (I 0 10 * I 1 10)) - 0 ≤ ∫ (x : ℝ) in 0..10, e x
  have T:0≤∫r in 10..M,e r := intervalIntegral.integral_nonneg hM fun r m=>by
    --> r : ℝ;  m : r ∈ Icc 10 M  ⊢ 0 ≤ e r
    have:0≤PL WW r-7*cap r := by rw [PLf hr (rn.trans_le m.1),wn]; /-> ⊢ 0 ≤ 0.75 - 7 * cap r -/ nlinarith [cap1 r,cap0 r,m.1]
    unfold e; /-> ⊢ 0 ≤ 0.499991 * p r ^ 2 + (PL WW r - 7 * cap r + ↑c * 0.999982 * cap r ^ 2) * u r ^ 2 -/ positivity
  have A:=intervalIntegral.integral_add_adjacent_intervals (μ:=volume) (ce.intervalIntegrable 0 10) (ce.intervalIntegrable 10 M)
  --> A : (∫ (x : ℝ) in 0..10, e x) + ∫ (x : ℝ) in 10..M, e x = ∫ (x : ℝ) in 0..M, e x
  have B:∫r in 0..M,e r-r^2*(0.499991*v r^2+(PL WW r-7*cap r+c*0.999982*cap r^2)*w r^2)=0 := by
    rw [intervalIntegral.integral_eq_sub_of_hasDerivAt (fun r _=>(((du r).fun_mul (d r)).const_mul 0.499991).congr_deriv (by simp only [e,u,p]; ring)) (by ii)]; /-> ⊢ 0.499991 * (u M * w M) - 0.499991 * (u 0 * w 0) = 0 -/ simp [u,z]
  rw [intervalIntegral.integral_sub (by ii) (by ii)] at B
  --> B : (∫ (x : ℝ) in 0..M, e x) - ∫ (x : ℝ) in 0..M, x ^ 2 * (0.499991 * v x ^ 2 + (PL WW x - 7 * cap x + ↑c * 0.999982 * cap x ^ 2) * w x ^ 2) = 0
  have J (a) (h:a<2) : ∫r in 0..M,r^2*(fg a r*w r)=I a 10 := by
    rw [intervalIntegral.integral_congr (g:=fun r=>PL (ff a) r*u r),←intervalIntegral.integral_add_adjacent_intervals (b:=10) (by ii) (by ii),intervalIntegral.integral_congr (a:=10) (g:=fun _=>0)]
    --> ⊢ (∫ (x : ℝ) in 0..10, PL (ff a) x * u x) + ∫ (x : ℝ) in 10..M, 0 = I a 10
    · simp [I]
    --> ⊢ EqOn (fun x => PL (ff a) x * u x) (fun x => 0) (uIcc 10 M)
    · intro r m; rw [uIcc_of_le hM] at m; /-> r : ℝ;  m : r ∈ Icc 10 M  ⊢ (fun x => PL (ff a) x * u x) r = (fun x => 0) r -/ simp [PLf hr (rn.trans_le m.1),fn a h]
    --> ⊢ EqOn (fun r => r ^ 2 * (fg a r * w r)) (fun r => PL (ff a) r * u r) (uIcc 0 M)
    · intro r m; rw [uIcc_of_le (by linarith)] at m; simp only [←hf a h r m.1,u]; /-> r : ℝ;  m : r ∈ Icc 0 M  ⊢ r ^ 2 * (fg a r * w r) = r * fg a r * (r * w r) -/ ring
  rw [J 0 (by simp),J 1 (by simp)]; beta_reduce; /-> ⊢ 0 ≤ (∫ (r : ℝ) in 0..M, r ^ 2 * (0.499991 * v r ^ 2 + (PL WW r - 7 * cap r + ↑c * 0.999982 * cap r ^ 2) * w r ^ 2)) + a * I 0 10 ^ 2 + b * I 1 10 ^ 2 -/ linarith
end
noncomputable section
open MeasureTheory Real Finset Numerics
lemma tay (x e d:ℝ) (h:|e|≤d) (l:d≤1) : |boys 0 (x+e)-boys 0 x+e*boys 1 x|≤d^2*|boys 1 x| := by
  refine le_trans ?_ (mul_le_mul_of_nonneg_left (le_abs_self _) (sq_nonneg d))
  --> ⊢ |boys 0 (x + e) - boys 0 x + e * boys 1 x| ≤ d ^ 2 * boys 1 x
  simp only [boys,←intervalIntegral.integral_const_mul]
  rw [←intervalIntegral.integral_sub (by ii) (by ii),←intervalIntegral.integral_add (by ii) (by ii)]
  refine (intervalIntegral.abs_integral_le_integral_abs zero_le_one).trans (intervalIntegral.integral_mono_on zero_le_one (by ii) (by ii) fun t m=>?_)
  --> t : ℝ;  m : t ∈ Set.Icc 0 1
  --> ⊢ |t ^ (2 * 0) * rexp (-(x + e) * t ^ 2) - t ^ (2 * 0) * rexp (-x * t ^ 2) + e * (t ^ (2 * 1) * rexp (-x * t ^ 2))| ≤ d ^ 2 * (t ^ (2 * 1) * rexp (-x * t ^ 2))
  have t1:t^2≤1 := pow_le_one₀ m.1 m.2
  have a:=abs_exp_sub_one_sub_id_le (x:= -e*t^2) (by rw [abs_mul,abs_neg,abs_sq]; /-> ⊢ |e| * t ^ 2 ≤ 1 -/ exact mul_le_one₀ (h.trans l) (sq_nonneg _) t1)
  --> a : |rexp (-e * t ^ 2) - 1 - -e * t ^ 2| ≤ (-e * t ^ 2) ^ 2
  have b:e^2≤d^2 := sq_le_sq' (abs_le.1 h).1 (abs_le.1 h).2
  have c:(-e*t^2)^2≤d^2*t^2 := by rw [mul_pow,neg_sq]; /-> ⊢ e ^ 2 * (t ^ 2) ^ 2 ≤ d ^ 2 * t ^ 2 -/ exact mul_le_mul b (by nlinarith [sq_nonneg t]) (sq_nonneg _) (sq_nonneg _)
  have a:=abs_le.1 (a.trans c)
  --> a : -(d ^ 2 * t ^ 2) ≤ rexp (-e * t ^ 2) - 1 - -e * t ^ 2 ∧ rexp (-e * t ^ 2) - 1 - -e * t ^ 2 ≤ d ^ 2 * t ^ 2
  rw [neg_add,add_mul,exp_add,abs_le]
  --> ⊢ -(d ^ 2 * (t ^ (2 * 1) * rexp (-x * t ^ 2))) ≤ t ^ (2 * 0) * (rexp (-x * t ^ 2) * rexp (-e * t ^ 2)) - t ^ (2 * 0) * rexp (-x * t ^ 2) + … ∧ t ^ (2 * 0) * (rexp (-x * t ^ 2) * rexp (-e * t ^ 2)) - t ^ (2 * 0) * rexp (-x * t ^ 2) + e * (t ^ (2 * 1) * rexp (-x * t ^ 2)) ≤ …
  constructor <;> simp only [Nat.mul_zero,Nat.mul_one,pow_zero,one_mul] <;> linarith [mul_le_mul_of_nonneg_left a.1 (exp_pos (-x*t^2)).le,mul_le_mul_of_nonneg_left a.2 (exp_pos (-x*t^2)).le]
lemma fb0 (x) : FB0 x=boys 0 x := by
  unfold FB0; split_ifs with h; swap; /-> h : ¬1e-4 < x  ⊢ boys 0 x = boys 0 x -/ rfl
  --> h : 1e-4 < x  ⊢ erf √x / (cpi * √x) = boys 0 x
  have p:0<x := by linarith
  have q:=sqrt_pos.2 p
  --> q : 0 < √x
  have e:=intervalIntegral.integral_comp_mul_left (a:=0) (b:=1) (fun t=>rexp (-t^2)) q.ne'
  --> e : ∫ (x_1 : ℝ) in 0..1, rexp (-(√x * x_1) ^ 2) = (√x)⁻¹ • ∫ (x : ℝ) in √x * 0..√x * 1, rexp (-x ^ 2)
  simp only [mul_pow,sq_sqrt p.le,mul_zero,mul_one,smul_eq_mul] at e
  --> e : ∫ (x_1 : ℝ) in 0..1, rexp (-(x * x_1 ^ 2)) = (√x)⁻¹ * ∫ (x : ℝ) in 0..√x, rexp (-x ^ 2)
  simp only [boys,mul_zero,pow_zero,one_mul,neg_mul,e,Numerics.erf,cpi]; field_simp
lemma fb1 (x) : FB1 x (boys 0 x)=boys 1 x := by
  unfold FB1; split_ifs with h; swap; /-> h : ¬1e-4 < x  ⊢ boys 1 x = boys 1 x -/ rfl
  --> h : 1e-4 < x  ⊢ (boys 0 x - rexp (-x)) / (2 * x) = boys 1 x
  have d (t:ℝ) : HasDerivAt (fun t=>t*rexp (-x*t^2)) (t^(2*0)*rexp (-x*t^2)-2*x*(t^(2*1)*rexp (-x*t^2))) t :=
    ((hasDerivAt_id' t).fun_mul ((hasDerivAt_pow 2 t).const_mul (-x)).exp).congr_deriv (by simp; /-> t : ℝ  ⊢ rexp (-(x * t ^ 2)) + -(t * (rexp (-(x * t ^ 2)) * (x * (2 * t)))) = rexp (-(x * t ^ 2)) - 2 * x * (t ^ 2 * rexp (-(x * t ^ 2))) -/ ring)
  have e:=intervalIntegral.integral_eq_sub_of_hasDerivAt (a:=0) (b:=1) (fun t _=>d t) (by ii)
  rw [intervalIntegral.integral_sub (by ii) (by ii),intervalIntegral.integral_const_mul] at e
  change boys 0 x-2*x*boys 1 x=_ at e
  --> e : boys 0 x - 2 * x * boys 1 x = 1 * rexp (-x * 1 ^ 2) - 0 * rexp (-x * 0 ^ 2)
  simp at e; rw [div_eq_iff (by linarith)]; /-> e : boys 0 x - 2 * x * boys 1 x = rexp (-x)  ⊢ boys 0 x - rexp (-x) = boys 1 x * (2 * x) -/ linarith
lemma cel (hq:∀k<nq,0<qw k) {s p y dp dy v} (s0:0<s) (h:0<cell s p y dp dy v) (X:Space) (ha:|‖X-ax (-0.639)‖^2-p|≤dp) (hb:|‖X-ax 2.235‖^2-y|≤dy) : v≤uu s X := by
  set a:=‖X-ax (-0.639)‖^2-p
  set b:=‖X-ax 2.235‖^2-y
  let x (k) := ((1-be k)*p+be k*y-gam k)/(s+qw k)
  let d (k) := (|1-be k| *dp+|be k| *dy)/(s+qw k)
  let w (k) := qq k*(cpi/√(s+qw k))
  let B (k) := w k*boys 1 (x k)
  simp only [cell,fb0,fb1] at h
  change 0< min (1-∑k∈range nq,d k^4) (∑k∈range nq,(w k*boys 0 (x k)-|B k| *d k^2)-|∑k∈range nq,B k*(1-be k)/(s+qw k)| *dp-|∑k∈range nq,B k*be k/(s+qw k)| *dy-KK (s+s) 0/2-v) at h
  obtain ⟨h1,h2⟩:=lt_min_iff.1 h
  --> h1 : 0 < 1 - ∑ k ∈ range nq, d k ^ 4
  --> h2 : 0 < ∑ k ∈ range nq, (w k * boys 0 (x k) - |B k| * d k ^ 2) - |∑ k ∈ range nq, B k * (1 - be k) / (s + qw k)| * dp - |∑ k ∈ range nq, B k * be k / (s + qw k)| * dy - KK (s + s) 0 / 2 - v
  have K:∑k∈range nq,(w k*boys 0 (x k)-|B k| *d k^2)≤∑k∈range nq,(qq k*KK (s+qw k) (‖X-ax (qz k)‖^2)+B k*(1-be k)/(s+qw k)*a+B k*be k/(s+qw k)*b) := sum_le_sum fun k m=>by
    --> k : ℕ;  m : k ∈ range nq
    --> ⊢ w k * boys 0 (x k) - |B k| * d k ^ 2 ≤ qq k * KK (s + qw k) (‖X - ax (qz k)‖ ^ 2) + B k * (1 - be k) / (s + qw k) * a + B k * be k / (s + qw k) * b
    have P:=add_pos s0 (hq k (mem_range.1 m))
    --> P : 0 < s + qw k
    have d1:d k≤1 := le_of_pow_le_pow_left₀ (n:=4) (by simp) zero_le_one (by have:=single_le_sum (f:=fun k=>d k^4) (fun _ _=>by positivity) m; /-> this : d k ^ 4 ≤ ∑ x ∈ range nq, d x ^ 4  ⊢ d k ^ 4 ≤ 1 ^ 4 -/ linarith)
    have t:=tay (x k) (((1-be k)*a+be k*b)/(s+qw k)) (d k) (by
      --> ⊢ |((1 - be k) * a + be k * b) / (s + qw k)| ≤ d k
      rw [abs_div,abs_of_pos P]; refine div_le_div_of_nonneg_right ((abs_add_le _ _).trans ?_) P.le; rw [abs_mul,abs_mul]; gcongr) d1
    --> t : |boys 0 (x k + ((1 - be k) * a + be k * b) / (s + qw k)) - boys 0 (x k) + ((1 - be k) * a + be k * b) / (s + qw k) * boys 1 (x k)| ≤ d k ^ 2 * |boys 1 (x k)|
    have e:x k+((1-be k)*a+be k*b)/(s+qw k)=‖X-ax (qz k)‖^2/(s+qw k) := by
      simp only [x,←add_div,a,b,nsq]; congr 1; simp [ax,gam,be]; /-> ⊢ (1 - (qz k + 0.639) / 2.874) * p + (qz k + 0.639) / 2.874 * y - (qz k + 0.639) / 2.874 * (1 - (qz k + 0.639) / 2.874) * 2.874 ^ 2 + ((1 - (qz k + 0.639) / 2.874) * (X.ofLp 0 ^ 2 + X.ofLp 1 ^ 2 + (X.ofLp 2 + 0.639) ^ 2 - p) + (qz k + 0.639) / 2.874 * (X.ofLp 0 ^ 2 + X.ofLp 1 ^ 2 + (X.ofLp 2 - 2.235) ^ 2 - y)) = X.ofLp 0 ^ 2 + X.ofLp 1 ^ 2 + (X.ofLp 2 - qz k) ^ 2 -/ ring
    have t:=mul_le_mul_of_nonneg_left t (abs_nonneg (w k))
    --> t : |w k| * … ≤ |w k| * (d k ^ 2 * |boys 1 (x k)|)
    rw [e,←abs_mul] at t
    --> t : |w k * (boys 0 (‖X - ax (qz k)‖ ^ 2 / (s + qw k)) - boys 0 (x k) + …)| ≤ |w k| * (d k ^ 2 * |boys 1 (x k)|)
    simp only [B,abs_mul (w k)]; generalize |w k|=W at t ⊢
    --> W : ℝ;  t : … ≤ W * (d k ^ 2 * |boys 1 (x k)|)
    --> ⊢ w k * boys 0 (x k) - W * |boys 1 (x k)| * d k ^ 2 ≤ … + w k * boys 1 (x k) * (1 - be k) / (s + qw k) * a + w k * boys 1 (x k) * be k / (s + qw k) * b
    simp only [w,KK,cpi] at t ⊢; /-> t : |qq k * (2 / √π / √(s + qw k)) * …| ≤ W * (d k ^ 2 * |boys 1 (x k)|)  ⊢ qq k * (2 / √π / √(s + qw k)) * boys 0 (x k) - W * |boys 1 (x k)| * d k ^ 2 ≤ qq k * (2 / √π / √(s + qw k) * boys 0 (‖X - ax (qz k)‖ ^ 2 / (s + qw k))) + qq k * (2 / √π / √(s + qw k)) * boys 1 (x k) * (1 - be k) / (s + qw k) * a + qq k * (2 / √π / √(s + qw k)) * boys 1 (x k) * be k / (s + qw k) * b -/ linear_combination (abs_le.1 t).1
  simp only [sum_add_distrib,←sum_mul] at K
  --> K : … ≤ ∑ x ∈ range nq, qq x * KK (s + qw x) (‖X - ax (qz x)‖ ^ 2) + (∑ i ∈ range nq, B i * (1 - be i) / (s + qw i)) * a + (∑ i ∈ range nq, B i * be i / (s + qw i)) * b
  have M (z:ℝ) {a d:ℝ} (h:|a|≤d) : z*a≤|z| *d := (le_abs_self _).trans (by rw [abs_mul]; gcongr)
  unfold uu; /-> ⊢ v ≤ ∑ k ∈ range nq, qq k * KK (s + qw k) (‖X - ax (qz k)‖ ^ 2) - KK (s + s) 0 / 2 -/ linarith [M (∑k∈range nq,B k*(1-be k)/(s+qw k)) ha,M (∑k∈range nq,B k*be k/(s+qw k)) hb]
lemma far (hq:∀k<nq,0<qw k) (h:∑k∈range nq,|qq k|≤999) (x) : -0.01≤uu 1e12 x := by
  have K (a y:ℝ) (h:1e12≤a) (p:0≤y) : |KK a y|≤2e-6 := by
    have b:‖boys 0 (y/a)‖≤1*|1-0| := intervalIntegral.norm_integral_le_of_norm_le_const fun t _=>by simp; /-> t : ℝ;  x✝ : t ∈ Set.uIoc 0 1  ⊢ 0 ≤ y / a * t ^ 2 -/ positivity
    have a1:1e6≤√a := le_sqrt_of_sq_le (by linarith)
    have a2:1≤√π := le_sqrt_of_sq_le (by linarith [pi_gt_three])
    rw [KK,abs_mul,abs_of_nonneg (by positivity)]; simp at b
    --> b : |boys 0 (y / a)| ≤ 1  ⊢ 2 / √π / √a * |boys 0 (y / a)| ≤ 2e-6
    calc _≤2/1/1e6*(1:ℝ) := by gcongr
      _≤_ := by norm_num
  have a:∑k∈range nq,|qq k| *(-2e-6)≤∑k∈range nq,qq k*KK (1e12+qw k) (‖x-ax (qz k)‖^2) := sum_le_sum fun k m=>by
    --> k : ℕ;  m : k ∈ range nq  ⊢ |qq k| * -2e-6 ≤ qq k * KK (1e12 + qw k) (‖x - ax (qz k)‖ ^ 2)
    rw [mul_neg]; apply neg_le_of_abs_le; rw [abs_mul]; gcongr; /-> ⊢ |KK (1e12 + qw k) (‖x - ax (qz k)‖ ^ 2)| ≤ 2e-6 -/ exact K _ _ (by linarith [hq k (mem_range.1 m)]) (sq_nonneg _)
  rw [←sum_mul] at a; unfold uu; /-> a : (∑ i ∈ range nq, |qq i|) * -2e-6 ≤ ∑ k ∈ range nq, qq k * KK (1e12 + qw k) (‖x - ax (qz k)‖ ^ 2)  ⊢ -1e-2 ≤ ∑ k ∈ range nq, qq k * KK (1e12 + qw k) (‖x - ax (qz k)‖ ^ 2) - KK (1e12 + 1e12) 0 / 2 -/ linarith [le_of_abs_le (K (1e12+1e12) 0 (by norm_num) le_rfl)]
lemma mxd (n:ℕ) (x:ℝ) : HasDerivAt (fun x:ℝ=>max x 0^(n+2)) ((n+2)*max x 0^(n+1)) x := …  -- left out, as it's much like another proof
@[fun_prop] lemma SPc (m n) : Continuous (SP m n) := by unfold SP; /-> ⊢ Continuous fun y => ∑ i ∈ range ns, sb i * sa i ^ m * ∏ j ∈ range n, max (1 - sa i * y) 0 -/ fun_prop
lemma SPd (m n:ℕ) (y) : HasDerivAt (SP m (n+2)) (-(n+2)*SP (m+1) (n+1) y) y := by
  unfold SP; simp only [prod_const,card_range,mul_sum]
  --> ⊢ HasDerivAt (fun y => ∑ x ∈ range ns, sb x * sa x ^ m * max (1 - sa x * y) 0 ^ (n + 2)) (∑ i ∈ range ns, -(↑n + 2) * (sb i * sa i ^ (m + 1) * max (1 - sa i * y) 0 ^ (n + 1))) y
  exact HasDerivAt.fun_sum fun i _=>(((mxd n _).comp y (((hasDerivAt_id' y).const_mul (sa i)).const_sub 1)).const_mul _).congr_deriv (by ring)
def jj (r:ℝ) := exp (-SP 0 3 (r^2))
def yy (y:ℝ) := -18*SP 1 2 y+y*(24*SP 2 1 y+36*SP 1 2 y^2)
def UU (a b:ℝ) := cc+(2*cap b+0.499991*yy (b^2))+7*cap a+(PL WW a-7*cap a)*jj b^2
def fo (k) (x:Space) := (√(4*π))⁻¹*(fg k ‖x-ax (-0.639)‖*jj ‖x-ax 2.235‖)
lemma one (j1:∀r,jj r^2≤1) (cf:∀k,Continuous (fg k)) (R:∀M,10≤M→Rad (fun r=>PL WW r-7*cap r) fg (dd 0) (dd 1) M∧Rad (fun r=>PL WW r-7*cap r+0.999982*cap r^2) fg 0 0 M) (w) (d:ContDiff ℝ 1 w) (s:HasCompactSupport w) :
    0≤(∫x,1/2*G2 w x+(UU ‖x-ax (-0.639)‖ ‖x-ax 2.235‖-Vn x-cc)*w x^2)+dd 0*(∫x,fo 0 x*w x)^2+dd 1*(∫x,fo 1 x*w x)^2 := by
  unfold fo Vn; generalize ax (-0.639)=A; generalize ax 2.235=B
  --> A B : Space
  --> ⊢ 0 ≤ (∫ (x : Space), 1 / 2 * G2 w x + (UU ‖x - A‖ ‖x - B‖ - (7 * (1 / ‖x - A‖) + 2 * (1 / ‖x - B‖)) - cc) * w x ^ 2) + dd 0 * (∫ (x : Space), (√(4 * π))⁻¹ * (fg 0 ‖x - A‖ * jj ‖x - B‖) * w x) ^ 2 + dd 1 * (∫ (x : Space), (√(4 * π))⁻¹ * (fg 1 ‖x - A‖ * jj ‖x - B‖) * w x) ^ 2
  have ds:ContDiff ℝ 1 (SP 0 3) := contDiff_one_iff_deriv.2 ⟨fun y=>(SPd 0 1 y).differentiableAt,by rw [funext fun y=>(SPd 0 1 y).deriv]; /-> ⊢ Continuous fun y => -(↑1 + 2) * SP (0 + 1) (1 + 1) y -/ fun_prop⟩
  let v (x) := jj ‖x-B‖*w x
  have dv:ContDiff ℝ 1 v := (ds.comp ((contDiff_id.sub contDiff_const).norm_sq ℝ)).neg.exp.mul d
  have sv:HasCompactSupport v := s.mul_left
  have D (x k) : fderiv ℝ v x (ee k)=jj ‖x-B‖*(fderiv ℝ w x (ee k)+6*SP 1 2 (‖x-B‖^2)*(x k-B k)*w x) := by
    refine (dline (dv.differentiable one_ne_zero) _ _).unique ((((SPd 0 1 _).comp (0:ℝ) (dns B x k)).fun_neg.exp.fun_mul (dline (d.differentiable one_ne_zero) x (ee k))).congr_deriv ?_)
    --> ⊢ rexp (-(SP 0 (1 + 2) ∘ fun t => ‖x + t • ee k - B‖ ^ 2) 0) * -(-(↑1 + 2) * SP (0 + 1) (1 + 1) (‖x + 0 • ee k - B‖ ^ 2) * (2 * (x.ofLp k - B.ofLp k))) * w (x + 0 • ee k) + rexp (-(SP 0 (1 + 2) ∘ fun t => ‖x + t • ee k - B‖ ^ 2) 0) * (fderiv ℝ w x) (ee k) = …
    simp [jj]; /-> ⊢ -(rexp (-SP 0 3 (‖x - B‖ ^ 2)) * ((-2 + -1) * SP 1 2 (‖x - B‖ ^ 2) * (2 * (x.ofLp k - B.ofLp k))) * w x) + rexp (-SP 0 3 (‖x - B‖ ^ 2)) * (fderiv ℝ w x) (ee k) = rexp (-SP 0 3 (‖x - B‖ ^ 2)) * … -/ ring
  have C:=central (by fun_prop) (by fun_prop) cf (fun r h=>by have:=pow_le_one₀ (n:=2) (mul_nonneg h (cap0 r)) (cap1 r); linarith) R A dv sv
  --> C : 0 ≤ (∫ (x : Space), 0.499991 * G2 v x + (PL WW ‖x - A‖ - 7 * cap ‖x - A‖) * v x ^ 2) + dd 0 / (4 * π) * (∫ (x : Space), fg 0 ‖x - A‖ * v x) ^ 2 + dd 1 / (4 * π) * (∫ (x : Space), fg 1 ‖x - A‖ * v x) ^ 2
  have cv:=dv.continuous; have cg:=G2c dv
  --> cv : Continuous v;  cg : Continuous (G2 v)
  have a:=dvg d s B (fun y=>3*SP 1 2 y) (fun y=> -6*SP 2 1 y) (fun y _=>((SPd 1 0 y).const_mul 3).congr_deriv (by simp; ring)) (by fun_prop)
  --> a : HI (fun x => ∑ k, ((fderiv ℝ w x) (ee k) + 2 * (3 * SP 1 2 (‖x - B‖ ^ 2)) * (x.ofLp k - B.ofLp k) * w x) ^ 2 + (6 * (3 * SP 1 2 (‖x - B‖ ^ 2)) + 4 * ‖x - B‖ ^ 2 * (-6 * SP 2 1 (‖x - B‖ ^ 2) - (3 * SP 1 2 (‖x - B‖ ^ 2)) ^ 2)) * w x ^ 2) (∫ (x : Space), G2 w x)
  obtain ⟨p,p1,p2⟩:=hardy d s A; obtain ⟨q,q1,q2⟩:=hardy d s B
  --> p : ℝ;  p1 : p ≤ 1e-6 * ∫ (x : Space), G2 w x
  --> p2 : HI (fun x => (1 / ‖x - A‖ - cap ‖x - A‖) * w x ^ 2) p;  q : ℝ
  --> q1 : q ≤ 1e-6 * ∫ (x : Space), G2 w x;  q2 : HI (fun x => (1 / ‖x - B‖ - cap ‖x - B‖) * w x ^ 2) q
  have c:=d.continuous; have cd:=d.continuous_fderiv one_ne_zero
  --> c : Continuous w;  cd : Continuous (fderiv ℝ w)
  have b:=csi s (fun x=>0.499991*(∑k,(fderiv ℝ w x (ee k)+6*SP 1 2 (‖x-B‖^2)*(x k-B k)*w x)^2)+(PL WW ‖x-A‖-7*cap ‖x-A‖)*v x^2) (by fun_prop) (fun x a b=>by simp [v,a,b])
  --> b : HI (fun x => 0.499991 * ∑ k, ((fderiv ℝ w x) (ee k) + 6 * SP 1 2 (‖x - B‖ ^ 2) * (x.ofLp k - B.ofLp k) * w x) ^ 2 + (PL WW ‖x - A‖ - 7 * cap ‖x - A‖) * v x ^ 2) (∫ (x : Space), 0.499991 * ∑ k, ((fderiv ℝ w x) (ee k) + 6 * SP 1 2 (‖x - B‖ ^ 2) * (x.ofLp k - B.ofLp k) * w x) ^ 2 + (PL WW ‖x - A‖ - 7 * cap ‖x - A‖) * v x ^ 2)
  have l:=(csi sv fun x=>0.499991*G2 v x+(PL WW ‖x-A‖-7*cap ‖x-A‖)*v x^2).le b fun x=>by
    --> x : Space
    --> ⊢ 0.499991 * G2 v x + (PL WW ‖x - A‖ - 7 * cap ‖x - A‖) * v x ^ 2 ≤ 0.499991 * ∑ k, ((fderiv ℝ w x) (ee k) + 6 * SP 1 2 (‖x - B‖ ^ 2) * (x.ofLp k - B.ofLp k) * w x) ^ 2 + (PL WW ‖x - A‖ - 7 * cap ‖x - A‖) * v x ^ 2
    gcongr; simp only [G2,D,mul_pow,←mul_sum]; /-> ⊢ jj ‖x - B‖ ^ 2 * ∑ i, ((fderiv ℝ w x) (ee i) + 6 * SP 1 2 (‖x - B‖ ^ 2) * (x.ofLp i - B.ofLp i) * w x) ^ 2 ≤ ∑ x_1, ((fderiv ℝ w x) (ee x_1) + 6 * SP 1 2 (‖x - B‖ ^ 2) * (x.ofLp x_1 - B.ofLp x_1) * w x) ^ 2 -/ exact mul_le_of_le_one_left (by positivity) (j1 _)
  --> l : ∫ (x : Space), 0.499991 * G2 v x + (PL WW ‖x - A‖ - 7 * cap ‖x - A‖) * v x ^ 2 ≤ ∫ (x : Space), 0.499991 * ∑ k, ((fderiv ℝ w x) (ee k) + 6 * SP 1 2 (‖x - B‖ ^ 2) * (x.ofLp k - B.ofLp k) * w x) ^ 2 + (PL WW ‖x - A‖ - 7 * cap ‖x - A‖) * v x ^ 2
  have E:=((((b.sub (a.mul 0.499991)).add ((csi s (G2 w) (G2c d)).mul (1/2))).sub (p2.mul 7)).sub (q2.mul 2)).cg (g:=fun x=>1/2*G2 w x+(UU ‖x-A‖ ‖x-B‖-(7*(1/‖x-A‖)+2*(1/‖x-B‖))-cc)*w x^2) (fun x=>by simp only [UU,yy,v,Fin.sum_univ_three]; ring) rfl
  --> E : HI (fun x => 1 / 2 * G2 w x + (UU ‖x - A‖ ‖x - B‖ - (7 * (1 / ‖x - A‖) + 2 * (1 / ‖x - B‖)) - cc) * w x ^ 2) ((((∫ (x : Space), 0.499991 * ∑ k, ((fderiv ℝ w x) (ee k) + 6 * SP 1 2 (‖x - B‖ ^ 2) * (x.ofLp k - B.ofLp k) * w x) ^ 2 + (PL WW ‖x - A‖ - 7 * cap ‖x - A‖) * v x ^ 2) - 0.499991 * ∫ (x : Space), G2 w x) + 1 / 2 * ∫ (x : Space), G2 w x) - 7 * p - 2 * q)
  have e (k) : dd k*(∫x,(√(4*π))⁻¹*(fg k ‖x-A‖*jj ‖x-B‖)*w x)^2=dd k/(4*π)*(∫x,fg k ‖x-A‖*v x)^2 := by
    simp only [mul_assoc,integral_const_mul,v]; rw [mul_pow,inv_pow,sq_sqrt (by positivity)]; /-> ⊢ dd k * ((4 * π)⁻¹ * (∫ (a : Space), fg k ‖a - A‖ * (jj ‖a - B‖ * w a)) ^ 2) = dd k / (4 * π) * (∫ (x : Space), fg k ‖x - A‖ * (jj ‖x - B‖ * w x)) ^ 2 -/ ring
  rw [E.2,e,e]; /-> ⊢ 0 ≤ (((∫ (x : Space), 0.499991 * ∑ k, ((fderiv ℝ w x) (ee k) + 6 * SP 1 2 (‖x - B‖ ^ 2) * (x.ofLp k - B.ofLp k) * w x) ^ 2 + (PL WW ‖x - A‖ - 7 * cap ‖x - A‖) * v x ^ 2) - 0.499991 * ∫ (x : Space), G2 w x) + 1 / 2 * ∫ (x : Space), G2 w x) - 7 * p - 2 * q + dd 0 / (4 * π) * (∫ (x : Space), fg 0 ‖x - A‖ * v x) ^ 2 + dd 1 / (4 * π) * (∫ (x : Space), fg 1 ‖x - A‖ * v x) ^ 2 -/ linarith
lemma lower (F:Facts) {ψ} (st:states.IsState ψ) : EL≤ states.energy ψ := by
  obtain ⟨-,-,-,⟨r0,rn,f0,fn,wn,c1⟩,hr,hf,hp,he,hs,ha,a0,hb,hq,qs,hc,-⟩:=F
  --> r0 : rr 0 = 0;  rn : rr nr = 10;  f0 : rf 0 = 0;  fn : rf nf = 13;  wn : WW nr = 0.75;  c1 : cc < -1.1
  --> hr : ∀ k < nr, rr k < rr (k + 1)
  --> hf : ∀ a < 2, ff a 0 = 0 ∧ ff a 1 = 0 ∧ ff a nr = 0 ∧ 0 ≤ dd a ∧ ∑ k ∈ range nr, (rr (k + 1) - rr k) * (ff a k ^ 2 + ff a k * ff a (k + 1) + ff a (k + 1) ^ 2) / 3 ≤ 1
  --> hp : ∀ k < nr, ∀ c < 2, ∀ s < 2, ∀ t < 2, psd 4 fun i j => RM c k (k + s) (k + t) (if i < j then 4 * i + j else 4 * j + i)
  --> he : ∀ c < 2, QQ c nr 0 = 0 ∧ QQ c nr 1 = 0 ∧ QQ c nr 2 = 0 ∧ QQ c nr 4 = 0 ∧ QQ c nr 3 = (↑c - 1) * dd 0 ∧ QQ c nr 5 = (↑c - 1) * dd 1
  --> hs : ∀ i < ns, 0 ≤ sa i ∧ 0 ≤ sb i ∧ 1 ≤ sa i * 49
  --> ha : ∀ k < nr, k / 64 < na ∧ ra (k / 64) ≤ rr k ∧ rr (k + 1) ≤ ra (k / 64 + 1) ∧ WW k ≤ Wc (k / 64) ∧ WW (k + 1) ≤ Wc (k / 64)
  --> a0 : ∀ i < na, 0 ≤ ra i
  --> hb : ∀ k < nf, k / 16 < nb ∧ 0 ≤ rb (k / 16) ∧ rb (k / 16) ≤ rf k ∧ rf (k + 1) ≤ rb (k / 16 + 1) ∧ 2 * cap (rf k) + 0.499991 * (-18 * SP 1 2 (rf (k + 1) ^ 2) + rf (k + 1) ^ 2 * (24 * SP 2 1 (rf k ^ 2) + 36 * SP 1 2 (rf k ^ 2) ^ 2)) ≤ YY (k / 16)
  --> hq : ∀ k < nq, 0 < qw k;  qs : ∑ k ∈ range nq, |qq k| ≤ 999
  --> hc : ∀ i < na, ∀ j < nb, ra (i + 1) + rb (j + 1) < 2.874 ∨ ra (i + 1) + 2.874 < rb j ∨ rb (j + 1) + 2.874 < ra i ∨ 0 < sg i j ∧ 0 < cell (sg i j) ((ra (i + 1) ^ 2 + ra i ^ 2) / 2) ((rb (j + 1) ^ 2 + rb j ^ 2) / 2) ((ra (i + 1) ^ 2 - ra i ^ 2) / 2) ((rb (j + 1) ^ 2 - rb j ^ 2) / 2) (cc + YY j + 7 * cap (ra i) + max ((Wc i - 7 * cap (ra i)) * JJ j) ((Wc i - 7 * cap (ra i)) * JJ (j + 1)))
  have S0 (m n y) : 0≤SP m n y := sum_nonneg fun i h=>by obtain ⟨a,b,-⟩:=hs i (mem_range.1 h); /-> m n : ℕ;  y : ℝ;  i : ℕ;  h : i ∈ range ns;  a : 0 ≤ sa i;  b : 0 ≤ sb i  ⊢ 0 ≤ sb i * sa i ^ m * ∏ j ∈ range n, max (1 - sa i * y) 0 -/ positivity
  have Sm (m n) {x y:ℝ} (p:0≤x) (l:x≤y) : SP m n (y^2)≤SP m n (x^2) := sum_le_sum fun i h=>by obtain ⟨a,b,-⟩:=hs i (mem_range.1 h); simp only [prod_const]; /-> m n : ℕ;  x y : ℝ;  p : 0 ≤ x;  l : x ≤ y;  i : ℕ;  h : i ∈ range ns;  a : 0 ≤ sa i;  b : 0 ≤ sb i  ⊢ sb i * sa i ^ m * max (1 - sa i * y ^ 2) 0 ^ #(range n) ≤ sb i * sa i ^ m * max (1 - sa i * x ^ 2) 0 ^ #(range n) -/ gcongr
  have j1 (r) : jj r^2≤1 := pow_le_one₀ (exp_pos _).le (by simp [jj,S0])
  have jm {x y:ℝ} (p:0≤x) (l:x≤y) : jj x^2≤jj y^2 := pow_le_pow_left₀ (exp_pos _).le (exp_le_exp.2 (neg_le_neg (Sm _ _ p l))) 2
  have cf:=fgc hr r0 rn
  --> cf : ∀ (a : ℕ), Continuous (fg a)
  have fe (a h):=fge hr r0 rn (hf a h).1 (hf a h).2.1
  --> fe : ∀ a < 2, ∀ (r : ℝ), 0 ≤ r → r * fg a r = PL (ff a) r
  have fz (a h):=(hf a h).2.2.1
  --> fz : ∀ a < 2, ff a nr = 0
  refine many hq (fun x=>UU ‖x-ax (-0.639)‖ ‖x-ax 2.235‖) (by unfold UU yy jj; fun_prop) (fun x=>?_) fo (fun k h=>?_) (hf 0 (by simp)).2.2.2.1 (hf 1 (by simp)).2.2.2.1 (one j1 cf fun M h=>⟨?_,?_⟩) st
  --> x : Space  ⊢ ∃ s > 0, UU ‖x - ax (-0.639)‖ ‖x - ax 2.235‖ ≤ uu s x
  · have t1:=norm_sub_le (x-ax 2.235) (x-ax (-0.639))
    --> t1 : ‖x - ax 2.235 - (x - ax (-0.639))‖ ≤ ‖x - ax 2.235‖ + ‖x - ax (-0.639)‖
    have t2:=abs_norm_sub_norm_le (x-ax 2.235) (x-ax (-0.639))
    --> t2 : |‖x - ax 2.235‖ - ‖x - ax (-0.639)‖| ≤ ‖x - ax 2.235 - (x - ax (-0.639))‖
    rw [sub_sub_sub_cancel_left,axR] at t1 t2; obtain ⟨t2,t3⟩:=abs_le.1 t2
    --> t1 : 2.874 ≤ ‖x - ax 2.235‖ + ‖x - ax (-0.639)‖;  t2✝ : |‖x - ax 2.235‖ - ‖x - ax (-0.639)‖| ≤ 2.874
    --> t2 : -2.874 ≤ ‖x - ax 2.235‖ - ‖x - ax (-0.639)‖;  t3 : ‖x - ax 2.235‖ - ‖x - ax (-0.639)‖ ≤ 2.874
    set a:=‖x-ax (-0.639)‖
    --> ⊢ ∃ s > 0, UU a ‖x - ax 2.235‖ ≤ uu s x
    set b:=‖x-ax 2.235‖
    --> ⊢ ∃ s > 0, UU a b ≤ uu s x
    rcases le_or_gt 10 a with l|l
    --> l : 10 ≤ a
    · refine ⟨1e12,by norm_num,le_trans ?_ (far hq qs x)⟩
      --> ⊢ UU a b ≤ -1e-2
      have b7:7≤b := by linarith
      have b2:49≤b^2 := by nlinarith only [b7]
      have z (m n) : SP m (n+1) (b^2)=0 := sum_eq_zero fun i h=>by
        --> m n i : ℕ;  h : i ∈ range ns  ⊢ sb i * sa i ^ m * ∏ j ∈ range (n + 1), max (1 - sa i * b ^ 2) 0 = 0
        obtain ⟨p,-,q⟩:=hs i (mem_range.1 h); rw [max_eq_right (by nlinarith only [p,q,b2])]; /-> p : 0 ≤ sa i;  q : 1 ≤ sa i * 49  ⊢ sb i * sa i ^ m * ∏ j ∈ range (n + 1), 0 = 0 -/ simp
      simp only [UU,yy,jj,z,PLf hr (rn.trans_le l),wn,neg_zero,exp_zero]
      --> ⊢ cc + (2 * cap b + 0.499991 * (-18 * 0 + b ^ 2 * (24 * 0 + 36 * 0 ^ 2))) + 7 * cap a + (0.75 - 7 * cap a) * 1 ^ 2 ≤ -1e-2
      linarith [cap1 b,mul_le_mul_of_nonneg_right b7 (cap0 b)]
    --> l : a < 10
    obtain ⟨k,k1,k2⟩:=cover rr nr a (r0.trans_le (norm_nonneg _)) (by linarith)
    --> k : ℕ;  k1 : k < nr;  k2 : a ∈ Set.Icc (rr k) (rr (k + 1))
    obtain ⟨m,m1,m2,m3⟩:=cover rf nf b (f0.trans_le (norm_nonneg _)) (by linarith)
    --> m : ℕ;  m1 : m < nf;  m2 : rf m ≤ b;  m3 : b ≤ rf (m + 1)
    obtain ⟨i0,i1,i2,i3,i4⟩:=ha k k1; obtain ⟨n0,n1,n2,n3,n4⟩:=hb m m1
    --> i0 : k / 64 < na;  i1 : ra (k / 64) ≤ rr k;  i2 : rr (k + 1) ≤ ra (k / 64 + 1)
    --> i3 : WW k ≤ Wc (k / 64);  i4 : WW (k + 1) ≤ Wc (k / 64);  n0 : m / 16 < nb;  n1 : 0 ≤ rb (m / 16)
    --> n2 : rb (m / 16) ≤ rf m;  n3 : rf (m + 1) ≤ rb (m / 16 + 1)
    --> n4 : 2 * cap (rf m) + 0.499991 * (-18 * SP 1 2 (rf (m + 1) ^ 2) + rf (m + 1) ^ 2 * (24 * SP 2 1 (rf m ^ 2) + 36 * SP 1 2 (rf m ^ 2) ^ 2)) ≤ YY (m / 16)
    generalize k/64=i at *; generalize m/16=j at *
    --> i : ℕ;  i0 : i < na;  i1 : ra i ≤ rr k;  i2 : rr (k + 1) ≤ ra (i + 1);  i3 : WW k ≤ Wc i
    --> i4 : WW (k + 1) ≤ Wc i;  j : ℕ;  n0 : j < nb;  n1 : 0 ≤ rb j;  n2 : rb j ≤ rf m
    --> n3 : rf (m + 1) ≤ rb (j + 1)
    --> n4 : 2 * cap (rf m) + 0.499991 * (-18 * SP 1 2 (rf (m + 1) ^ 2) + rf (m + 1) ^ 2 * (24 * SP 2 1 (rf m ^ 2) + 36 * SP 1 2 (rf m ^ 2) ^ 2)) ≤ YY j
    have a1:=i1.trans k2.1; have a2:=k2.2.trans i2; have b1:=n2.trans m2; have b2:=m3.trans n3
    --> a1 : ra i ≤ a;  a2 : a ≤ ra (i + 1);  b1 : rb j ≤ b;  b2 : b ≤ rb (j + 1)
    rcases hc i i0 j n0 with h|h|h|⟨s,h⟩; linarith; linarith; /-> h : rb (j + 1) + 2.874 < ra i -/ linarith
    --> s : 0 < sg i j
    --> h : 0 < cell (sg i j) ((ra (i + 1) ^ 2 + ra i ^ 2) / 2) ((rb (j + 1) ^ 2 + rb j ^ 2) / 2) ((ra (i + 1) ^ 2 - ra i ^ 2) / 2) ((rb (j + 1) ^ 2 - rb j ^ 2) / 2) (cc + YY j + 7 * cap (ra i) + max ((Wc i - 7 * cap (ra i)) * JJ j) ((Wc i - 7 * cap (ra i)) * JJ (j + 1)))
    have mid {l x u:ℝ} (p:0≤l) (a:l≤x) (b:x≤u) : |x^2-(u^2+l^2)/2|≤(u^2-l^2)/2 := by
      rw [abs_le]; /-> ⊢ -((u ^ 2 - l ^ 2) / 2) ≤ x ^ 2 - (u ^ 2 + l ^ 2) / 2 ∧ x ^ 2 - (u ^ 2 + l ^ 2) / 2 ≤ (u ^ 2 - l ^ 2) / 2 -/ constructor <;> linarith only [pow_le_pow_left₀ p a 2,pow_le_pow_left₀ (p.trans a) b 2]
    refine ⟨_,s,le_trans ?_ (cel hq s h x (mid (a0 i i0) a1 a2) (mid n1 b1 b2))⟩
    --> ⊢ UU a b ≤ cc + YY j + 7 * cap (ra i) + max ((Wc i - 7 * cap (ra i)) * JJ j) ((Wc i - 7 * cap (ra i)) * JJ (j + 1))
    have W:PL WW a≤Wc i := by
      obtain ⟨p,q⟩:=ttb hr k1 k2; rw [PLe hr k1 k2,li]; /-> p : 0 ≤ tt k a;  q : tt k a ≤ 1  ⊢ WW k + (WW (k + 1) - WW k) * tt k a ≤ Wc i -/ nlinarith only [p,q,i3,i4]
    have bp:0≤b := norm_nonneg _
    have Y:b^2*(24*SP 2 1 (b^2)+36*SP 1 2 (b^2)^2)≤rf (m+1)^2*(24*SP 2 1 (rf m^2)+36*SP 1 2 (rf m^2)^2) := by
      have:=S0 2 1 (b^2); have:=S0 1 2 (b^2); have:=Sm 2 1 (n1.trans n2) m2; have:=Sm 1 2 (n1.trans n2) m2; /-> this✝² : 0 ≤ SP 2 1 (b ^ 2);  this✝¹ : 0 ≤ SP 1 2 (b ^ 2);  this✝ : SP 2 1 (b ^ 2) ≤ SP 2 1 (rf m ^ 2);  this : SP 1 2 (b ^ 2) ≤ SP 1 2 (rf m ^ 2) -/ gcongr
    have X (z:ℝ) : z*jj b^2≤ max (z*JJ j) (z*JJ (j+1)) := by
      rcases le_total 0 z with p|p
      --> p : 0 ≤ z
      · exact le_max_of_le_right (mul_le_mul_of_nonneg_left (jm bp b2) p)
      --> p : z ≤ 0
      · exact le_max_of_le_left (mul_le_mul_of_nonpos_left (jm n1 b1) p)
    unfold UU yy
    --> ⊢ cc + (2 * cap b + 0.499991 * (-18 * SP 1 2 (b ^ 2) + b ^ 2 * (24 * SP 2 1 (b ^ 2) + 36 * SP 1 2 (b ^ 2) ^ 2))) + 7 * cap a + (PL WW a - 7 * cap a) * jj b ^ 2 ≤ …
    linarith [X (Wc i-7*cap (ra i)),capm m2,Sm 1 2 bp m3,mul_le_mul_of_nonneg_right W (sq_nonneg (jj b)),mul_le_mul_of_nonneg_right (capm a1) (sub_nonneg.2 (j1 b))]
  --> k : ℕ;  h : k < 2  ⊢ Continuous (fo k) ∧ HasCompactSupport (fo k) ∧ ∫ (x : Space), fo k x ^ 2 ≤ 1
  · have z (r) (l:10≤r) : fg k r=0 := by simp [fg,PLf hr (rn.trans_le l),fz k h]
    unfold fo; generalize ax (-0.639)=A
    --> A : Space
    --> ⊢ (Continuous fun x => (√(4 * π))⁻¹ * (fg k ‖x - A‖ * jj ‖x - ax 2.235‖)) ∧ (HasCompactSupport fun x => (√(4 * π))⁻¹ * (fg k ‖x - A‖ * jj ‖x - ax 2.235‖)) ∧ ∫ (x : Space), ((√(4 * π))⁻¹ * (fg k ‖x - A‖ * jj ‖x - ax 2.235‖)) ^ 2 ≤ 1
    have s:HasCompactSupport fun x=>fg k ‖x-A‖ := .intro (isCompact_closedBall A 10) fun x h=>z _ (not_le.1 (mt mem_closedBall_iff_norm.2 h)).le
    refine ⟨by unfold jj; fun_prop,s.mul_right.mul_left,?_⟩
    --> ⊢ ∫ (x : Space), ((√(4 * π))⁻¹ * (fg k ‖x - A‖ * jj ‖x - ax 2.235‖)) ^ 2 ≤ 1
    have i:=(csi s fun x=>fg k ‖x-A‖^2).1
    --> i : Integrable (fun x => fg k ‖x - A‖ ^ 2) volume
    have n (r:ℝ) (h:0≤r) (p) : ‖A+r•om p-A‖=r := by simp [norm_smul,omn,h]
    refine (integral_mono_of_nonneg (.of_forall fun _=>sq_nonneg _) (i.const_mul (4*π)⁻¹) (.of_forall fun x=>?_)).trans ?_
    --> x : Space
    --> ⊢ ((√(4 * π))⁻¹ * (fg k ‖x - A‖ * jj ‖x - ax 2.235‖)) ^ 2 ≤ (fun x => (4 * π)⁻¹ * fg k ‖x - A‖ ^ 2) x
    · dsimp only; rw [mul_pow,mul_pow,inv_pow,sq_sqrt (by positivity)]
      --> ⊢ (4 * π)⁻¹ * (fg k ‖x - A‖ ^ 2 * jj ‖x - ax 2.235‖ ^ 2) ≤ (4 * π)⁻¹ * fg k ‖x - A‖ ^ 2
      exact mul_le_mul_of_nonneg_left (mul_le_of_le_one_right (sq_nonneg _) (j1 _)) (by positivity)
    --> ⊢ ∫ (a : Space), (4 * π)⁻¹ * fg k ‖a - A‖ ^ 2 ≤ 1
    rw [integral_const_mul,sph _ i A (M:=10) (by norm_num) (fun r l p=>by rw [n r (by linarith),z r l]; simp),inv_mul_cancel_left₀ (by positivity)]
    --> ⊢ ∫ (r : ℝ) in 0..10, r ^ 2 * ∫ (p : ℝ × ℝ), fg k ‖A + r • om p - A‖ ^ 2 ∂ms ≤ 1
    refine le_trans (le_of_eq ?_) (hf k h).2.2.2.2
    --> ⊢ … = ∑ k_1 ∈ range nr, (rr (k_1 + 1) - rr k_1) * (ff k k_1 ^ 2 + ff k k_1 * ff k (k_1 + 1) + ff k (k_1 + 1) ^ 2) / 3
    rw [←PLn hr,r0,rn]; refine intervalIntegral.integral_congr fun r m=>?_
    --> r : ℝ;  m : r ∈ Set.uIcc 0 10
    --> ⊢ r ^ 2 * ∫ (p : ℝ × ℝ), fg k ‖A + r • om p - A‖ ^ 2 ∂ms = PL (ff k) r ^ 2
    rw [Set.uIcc_of_le (by norm_num)] at m; simp only [n r m.1,←fe k h r m.1]; /-> m : r ∈ Set.Icc 0 10  ⊢ r ^ 2 * ∫ (p : ℝ × ℝ), fg k r ^ 2 ∂ms = (r * fg k r) ^ 2 -/ simp [mul_pow]
  --> M : ℝ;  h : 10 ≤ M  ⊢ Rad (fun r => PL WW r - 7 * cap r) fg (dd 0) (dd 1) M
  · simpa using ricc hr r0 rn 0 (dd 0) (dd 1) fz fe (fun k h=>hp k h 0 (by simp)) (by simpa using he 0) wn M h
  --> M : ℝ;  h : 10 ≤ M  ⊢ Rad (fun r => PL WW r - 7 * cap r + 0.999982 * cap r ^ 2) fg 0 0 M
  · simpa using ricc hr r0 rn 1 0 0 fz fe (fun k h=>hp k h 1 (by simp)) (by simpa using he 1) wn M h
lemma both (F:Facts) {a b} (l:a<EL) (u:EU<b) : Claim a∧¬Claim b := by
  obtain ⟨ψ,s,h⟩:=upper F.1 F.2.1 u
  --> ψ : (Fin 8 → Space) → ℝ;  s : states.IsState ψ;  h : states.energy ψ < b
  have L:∀e∈states.energy '' {ψ|states.IsState ψ},a≤e := by rintro _ ⟨ψ,s,rfl⟩; /-> s✝ : states.IsState ψ✝;  h : states.energy ψ✝ < b;  s : ψ ∈ {ψ | states.IsState ψ}  ⊢ a ≤ states.energy ψ -/ exact l.le.trans (lower F s)
  exact ⟨le_csInf ⟨_,ψ,s,rfl⟩ L,not_le.2 ((csInf_le ⟨a,L⟩ ⟨ψ,s,rfl⟩).trans_lt h)⟩
end
theorem main : Facts → Claim (-63.342268) ∧ ¬Claim (-56.031575) :=
  fun F=>both F F.2.2.2.2.2.2.2.2.2.2.2.2.2.2.2.1 F.2.2.1
```
